# Müller energy of CH₂BBe₂: bounds proved in Lean

## Problem

I want rigorous lower and upper bounds on the Müller energy of a model transition state for passing a hydrogen atom from BH to CHBe₂, in hartree. The functional is Hartree-Fock's, with the density matrix in its exchange term replaced by its operator square root. I mean the infimum over all one-electron density matrices that are the same for both spins, with occupations between 0 and 1 that add up to 21. The model is nonrelativistic, with no basis set. The nuclei are fixed points, and the energy includes their repulsion. The Lean file below gives their positions in bohr.

## Result

The exact value is between -97.427 and -93.938. The bounds differ by 3.6% of the size of the lower one.

## The claim in Lean 4

```lean
import Mathlib

open MeasureTheory

abbrev Space := EuclideanSpace ℝ (Fin 3)

/-- `N` quantum particles: their masses, their potential energy, and a condition on their wave function. -/
structure Particles (N : ℕ) where
  mass : Fin N → ℝ
  potential : (Fin N → Space) → ℝ
  Allowed : ((Fin N → Space) → ℝ) → Prop

def Particles.IsState {N : ℕ} (S : Particles N) (ψ : (Fin N → Space) → ℝ) : Prop :=
  ContDiff ℝ (⊤ : ℕ∞) ψ ∧ HasCompactSupport ψ ∧ S.Allowed ψ ∧ ∫ x, ψ x ^ 2 = 1

noncomputable def kinetic {N : ℕ} (mass : Fin N → ℝ) (ψ : (Fin N → Space) → ℝ)
    (x : Fin N → Space) : ℝ :=
  ∑ i, ∑ k, fderiv ℝ ψ x (Pi.single i (EuclideanSpace.single k 1)) ^ 2 / (2 * mass i)

noncomputable def Particles.energy {N : ℕ} (S : Particles N) (ψ : (Fin N → Space) → ℝ) : ℝ :=
  ∫ x, (kinetic S.mass ψ x + S.potential x * ψ x ^ 2)

noncomputable def Particles.groundEnergy {N : ℕ} (S : Particles N) : ℝ :=
  sInf (S.energy '' {ψ | S.IsState ψ})

/-- The Pauli principle for electrons, of which the first `up` have spin up and the rest spin down. -/
def Pauli {N : ℕ} (up : ℕ) (ψ : (Fin N → Space) → ℝ) : Prop :=
  ∀ i j : Fin N, i ≠ j → (i.val < up ↔ j.val < up) → ∀ x, ψ (x ∘ Equiv.swap i j) = -ψ x

/-- The Coulomb energy of electrons at `x`, among nuclei given as (charge, position). -/
noncomputable def coulomb {N : ℕ} (nuclei : List (ℝ × Space)) (x : Fin N → Space) : ℝ :=
  ∑ i, ((∑ j ∈ Finset.Iio i, 1 / ‖x i - x j‖) - (nuclei.map fun n => n.1 / ‖x i - n.2‖).sum)

/-- The Coulomb repulsion of the nuclei, with each pair counted once. -/
noncomputable def nuclearRepulsion : List (ℝ × Space) → ℝ
  | [] => 0
  | n :: rest => (rest.map fun m => n.1 * m.1 / ‖n.2 - m.2‖).sum + nuclearRepulsion rest

/-- `N` electrons, `up` of them with spin up, among fixed nuclei. -/
noncomputable def molecule (N up : ℕ) (nuclei : List (ℝ × Space)) : Particles N where
  mass _ := 1
  potential x := coulomb nuclei x + nuclearRepulsion nuclei
  Allowed := Pauli up

/-- The same particles, with a further condition on their wave function. -/
def Particles.restrict {N : ℕ} (S : Particles N) (P : ((Fin N → Space) → ℝ) → Prop) : Particles N :=
  { S with Allowed := fun ψ => S.Allowed ψ ∧ P ψ }

/-- The same particles, with `V` added to their potential energy. -/
def Particles.perturb {N : ℕ} (S : Particles N) (V : (Fin N → Space) → ℝ) : Particles N :=
  { S with potential := fun x => S.potential x + V x }

/-- The energy levels, by the min-max principle. They are counted from 0, with multiplicity. -/
noncomputable def Particles.level {N : ℕ} (S : Particles N) (k : ℕ) : ℝ :=
  sInf {E | ∃ ψ : Fin (k + 1) → (Fin N → Space) → ℝ, ∀ c : Fin (k + 1) → ℝ, ∑ a, c a ^ 2 = 1 →
    S.IsState (∑ a, c a • ψ a) ∧ S.energy (∑ a, c a • ψ a) ≤ E}

noncomputable def mean {N : ℕ} (f ψ : (Fin N → Space) → ℝ) : ℝ :=
  ∫ x, f x * ψ x ^ 2

/-- The value of `A` in the ground state, or its least value if there are several: the lower limit of
`A ψ` as the energy of `ψ` tends to the lowest. -/
noncomputable def Particles.groundValue {N : ℕ} (S : Particles N) (A : ((Fin N → Space) → ℝ) → ℝ) : ℝ :=
  sSup {a | ∃ ε > 0, ∀ ψ, S.IsState ψ → S.energy ψ ≤ S.groundEnergy + ε → a ≤ A ψ}

noncomputable def gradientEnergy (φ : Space → ℝ) : ℝ :=
  ∫ r, ∑ k, fderiv ℝ φ r (EuclideanSpace.single k 1) ^ 2 / 2

noncomputable def selfRepulsion (ρ : Space → ℝ) : ℝ :=
  (∫ r, ∫ r', ρ r * ρ r' / ‖r - r'‖) / 2

/-- The classical Coulomb energy of the nuclei and of electrons with the density `ρ`. -/
noncomputable def electrostatic (nuclei : List (ℝ × Space)) (ρ : Space → ℝ) : ℝ :=
  nuclearRepulsion nuclei + selfRepulsion ρ - ∫ r, (nuclei.map fun n => n.1 / ‖r - n.2‖).sum * ρ r

def AreOrbitals {n : ℕ} (φ : Fin n → Space → ℝ) : Prop :=
  (∀ i, ContDiff ℝ (⊤ : ℕ∞) (φ i) ∧ HasCompactSupport (φ i)) ∧
    ∀ i j, ∫ r, φ i r * φ j r = if i = j then 1 else 0

/-- `N` electrons, with `w i` of each spin in the orbital `φ i`. -/
def IsDensityMatrix {n : ℕ} (N : ℕ) (w : Fin n → ℝ) (φ : Fin n → Space → ℝ) : Prop :=
  AreOrbitals φ ∧ (∀ i, 0 ≤ w i ∧ w i ≤ 1) ∧ 2 * ∑ i, w i = N

noncomputable def hartree {n : ℕ} (nuclei : List (ℝ × Space)) (w : Fin n → ℝ)
    (φ : Fin n → Space → ℝ) : ℝ :=
  2 * (∑ i, w i * gradientEnergy (φ i)) + electrostatic nuclei fun r => 2 * ∑ i, w i * φ i r ^ 2

noncomputable def muller {n : ℕ} (nuclei : List (ℝ × Space)) (w : Fin n → ℝ)
    (φ : Fin n → Space → ℝ) : ℝ :=
  hartree nuclei w φ - 2 * ∑ i, ∑ j, √(w i * w j) * selfRepulsion (φ i * φ j)

noncomputable def nuclei : List (ℝ × Space) :=
  [(5, !₂[-6.515, -0.369, 0]), (1, !₂[-3.622, -0.006, 0]), (4, !₂[4.838, -1.571, 0]),
   (6, !₂[2.603, 0.665, 0]), (4, !₂[-0.531, 0.381, 0]), (1, !₂[3.353, 2.617, 0])]

noncomputable def quantity : ℝ :=
  sInf {E | ∃ (n : ℕ) (w : Fin n → ℝ) (φ : Fin n → Space → ℝ),
    IsDensityMatrix 21 w φ ∧ E = muller nuclei w φ}

def Claim (bound : ℝ) : Prop :=
  bound ≤ quantity
```

## Numerical facts

These assertions were checked in ball arithmetic. The proof assumes them, as the proposition `Facts` about exact real numbers, with their definitions in the namespace `Numerics`. A body of `...` stands for an array in the certificate.

```python
# Left out here: 40 repetitive lines, which define qm_gauss_derivative, qm_gauss_coefficient, qm_boys_down, qm_hermite_coulomb, qm_oscillator, sqr, cub.

def sc(w: Real, d: Real) -> Real:
    x = d/w
    return c2p/sqrt(w)*boys(0,x) if x < 0.000000000000000001 else erf(sqrt(x))/sqrt(d)
def ms(p0: Real, p1: Real, p2: Real, p3: Real, p4: Real, q0: Real, q1: Real, q2: Real, q3: Real, q4: Real, s: Real, k: Nat) -> Real:
    a = p1+q1*s*s
    return p0*q0*exp(-(p1*q1/a)*(sqr(s*p2-q2)+sqr(s*p3-q3)+sqr(s*p4-q4))) if k == 0 else a if k == 1 else (p1*p2+q1*s*q2)/a if k == 2 else (p1*p3+q1*s*q3)/a if k == 3 else (p1*p4+q1*s*q4)/a
def cv(p0: Real, p1: Real, p2: Real, p3: Real, p4: Real, q0: Real, q1: Real, q2: Real, q3: Real, q4: Real, k: Nat) -> Real:
    return p0*q0*cub(PI/(p1+q1)) if k == 0 else p1*q1/(p1+q1) if k == 1 else q2-p2 if k == 2 else q3-p3 if k == 3 else q4-p4
def ov(p0: Real, p1: Real, p2: Real, p3: Real, p4: Real, q0: Real, q1: Real, q2: Real, q3: Real, q4: Real) -> Real:
    a = p1+q1
    return p0*q0*cub(PI/a)*exp(-(p1*q1/a)*(sqr(p2-q2)+sqr(p3-q3)+sqr(p4-q4)))
def ki(p0: Real, p1: Real, p2: Real, p3: Real, p4: Real, q0: Real, q1: Real, q2: Real, q3: Real, q4: Real) -> Real:
    m = p1*q1/(p1+q1)
    return ov(p0, p1, p2, p3, p4,q0, q1, q2, q3, q4)*(m*(6-4*m*(sqr(p2-q2)+sqr(p3-q3)+sqr(p4-q4))))
def cl(p0: Real, p1: Real, p2: Real, p3: Real, p4: Real, k: Nat) -> Real:
    return p0*cub(PI/p1) if k == 0 else 1/p1 if k == 1 else p2 if k == 2 else p3 if k == 3 else p4
def co(p0: Real, p1: Real, p2: Real, p3: Real, p4: Real, q0: Real, q1: Real, q2: Real, q3: Real, q4: Real) -> Real:
    return p0*q0*sc(p1+q1, sqr(p2-q2)+sqr(p3-q3)+sqr(p4-q4))
def sm(p0: Real, p1: Real, p2: Real, p3: Real, p4: Real, w: Real, s: Real, x: Real, y: Real, z: Real) -> Real:
    return p0*cub(PI/p1)*sc(w+s*s/p1, sqr(s*p2-x)+sqr(s*p3-y)+sqr(s*p4-z))
@table(6,5)
def nuc(i: Nat, k: Nat) -> Real:
    return (real(5) if k < 2 else -6.515 if k == 2 else -0.369 if k == 3 else real(0)) if i == 0 else (real(1) if k < 2 else -3.622 if k == 2 else -0.006 if k == 3 else real(0)) if i == 1 else (real(4) if k < 2 else 4.838 if k == 2 else -1.571 if k == 3 else real(0)) if i == 2 else (real(6) if k < 2 else 2.603 if k == 2 else 0.665 if k == 3 else real(0)) if i == 3 else (real(4) if k < 2 else -0.531 if k == 2 else 0.381 if k == 3 else real(0)) if i == 4 else (real(1) if k < 2 else 3.353 if k == 2 else 2.617 if k == 3 else real(0))
enn = sum(sum(nuc(i,0)*nuc(j,0)/sqrt(sqr(nuc(i,2)-nuc(j,2))+sqr(nuc(i,3)-nuc(j,3))+sqr(nuc(i,4)-nuc(j,4))) for i in range(j)) for j in range(6))


def un_() -> Nat: ...
def uB(i: Nat, k: Nat) -> Real: ...
def uO(i: Nat, k: Nat) -> Real: ...
def uw0(i: Nat) -> Real: ...
un = un_()
uws = sum(uw0(i) for i in range(un))
@table(un)
def uw(i: Nat) -> Real:
    return 10.5/uws*uw0(i)
@table(un,un)
def uS(i: Nat, j: Nat) -> Real:
    return ov(uB(i,0), uB(i,1), uB(i,2), uB(i,3), uB(i,4),uB(j,0), uB(j,1), uB(j,2), uB(j,3), uB(j,4))
@table(un,un)
def uS1(i: Nat, b: Nat) -> Real:
    return sum(uO(b,j)*uS(i,j) for j in range(un))
@table(un,un)
def uS2(a: Nat, b: Nat) -> Real:
    return sum(uO(a,i)*uS1(i,b) for i in range(un))
@table(un,un)
def uU(i: Nat, j: Nat) -> Real:
    return (real(1) if j == i else real(0)) - sum(sum(uU(k,l)*uS2(l,i) for l in range(un))/sum(uU(k,l)*uS2(l,k) for l in range(un))*uU(k,j) if j <= k else real(0) for k in range(i))
@table(un)
def ud(k: Nat) -> Real:
    return sum(uU(k,l)*uS2(l,k) for l in range(un))
@table(un,un)
def uC(a: Nat, i: Nat) -> Real:
    return sum(1/sqrt(ud(a))*uU(a,l)*uO(l,i) for l in range(un))
@table(un,un)
def uD(i: Nat, j: Nat) -> Real:
    return sum(uw(a)*(uC(a,i)*uC(a,j)) for a in range(un))
@table(un,un)
def uG(i: Nat, j: Nat) -> Real:
    return sum(sqrt(uw(a))*(uC(a,i)*uC(a,j)) for a in range(un))
@table(un,un,5)
def uP(i: Nat, j: Nat, k: Nat) -> Real:
    return cl(ms(uB(i,0), uB(i,1), uB(i,2), uB(i,3), uB(i,4),uB(j,0), uB(j,1), uB(j,2), uB(j,3), uB(j,4),1,0), ms(uB(i,0), uB(i,1), uB(i,2), uB(i,3), uB(i,4),uB(j,0), uB(j,1), uB(j,2), uB(j,3), uB(j,4),1,1), ms(uB(i,0), uB(i,1), uB(i,2), uB(i,3), uB(i,4),uB(j,0), uB(j,1), uB(j,2), uB(j,3), uB(j,4),1,2), ms(uB(i,0), uB(i,1), uB(i,2), uB(i,3), uB(i,4),uB(j,0), uB(j,1), uB(j,2), uB(j,3), uB(j,4),1,3), ms(uB(i,0), uB(i,1), uB(i,2), uB(i,3), uB(i,4),uB(j,0), uB(j,1), uB(j,2), uB(j,3), uB(j,4),1,4),k)
assert 0 < uws and all(0 < uB(i,1) and 0 <= uw(i) and uw(i) <= 1 and 0 < ud(i) for i in range(un))
def uh(i: Nat, j: Nat) -> Real:
    return ki(uB(i,0), uB(i,1), uB(i,2), uB(i,3), uB(i,4),uB(j,0), uB(j,1), uB(j,2), uB(j,3), uB(j,4))-2*sum(nuc(a,0)*(uP(i,j,0)*sc(uP(i,j,1),sqr(uP(i,j,2)-nuc(a,2))+sqr(uP(i,j,3)-nuc(a,3))+sqr(uP(i,j,4)-nuc(a,4)))) for a in range(6))
def uq(i: Nat, j: Nat, k: Nat, l: Nat) -> Real:
    return (2*uD(i,j)*uD(k,l)-(uG(i,k)*uG(j,l)+uG(i,l)*uG(j,k))/2)*co(uP(i,j,0), uP(i,j,1), uP(i,j,2), uP(i,j,3), uP(i,j,4),uP(k,l,0), uP(k,l,1), uP(k,l,2), uP(k,l,3), uP(k,l,4))
def hw(i: Nat, j: Nat) -> Real:
    return real(2) if j < i else real(1)
uE = enn+sum(sum(uD(i,j)*uh(i,j) for j in range(un)) for i in range(un))+sum(sum(hw(i,j)*sum(sum(hw(k,l)*(hw(i*un+j,k*un+l)*uq(i,j,k,l) if k*un+l <= i*un+j else real(0)) for l in range(k+1)) for k in range(un)) for j in range(i+1)) for i in range(un))


def nb_() -> Nat: ...
def ne_() -> Nat: ...
def nw(t: Nat) -> Nat: ...
def par(i: Nat) -> Real: ...
def bB(i: Nat, k: Nat) -> Real: ...
def eX(i: Nat, k: Nat) -> Real: ...
def eY(i: Nat, k: Nat) -> Real: ...
def eS(i: Nat) -> Real: ...
def wC(t: Nat, i: Nat) -> Real: ...
def wA(t: Nat, i: Nat) -> Real: ...
def hH(i: Nat, j: Nat) -> Real: ...
def nr_() -> Nat: ...
def rg(i: Nat) -> Real: ...
nb = nb_()
nE = ne_()
th0 = par(0)
hA = par(1)
hB = par(2)
cP = par(3)
et1 = par(4)
u00 = par(5)
th = th0+cP
kk = th0*hB*hB+et1
dl2 = th0*(hA*(1-hA))
dl1 = th0*(2*hB*(1-hA))-1
def ws(t: Nat, r: Real) -> Real:
    return sum(wC(t,i)*exp(-wA(t,i)*r**2) for i in range(nw(t)))
def wb(t: Nat, r: Real) -> Real:
    return sum(abs(wC(t,i))*exp(-wA(t,i)*r**2) for i in range(nw(t)))
assert 0 < th0 and 0 < cP and 0 < et1 and 0 < dl2 and 0 < dl1
assert all(0 < bB(i,1) for i in range(nb))
assert all(0 < eX(i,1) and 0 < eY(i,1) for i in range(nE))
assert all(all(0 < wA(t,i) for i in range(nw(t))) for t in range(2))
def wchk(r: Real, s: Real) -> Real:
    return (dl2+dl1*r+et1*r**2)*(u00+ws(1,r)-(wb(1,r)-wb(1,s)))-(abs(1-r*ws(0,r))+(s-r)*abs(ws(0,r))+s*(wb(0,r)-wb(0,s)))**2
rl = rg(nr_())
assert rg(0) <= 0 and all(0 <= rg(i) and 0 < wchk(rg(i),rg(i+1)) for i in range(nr_()))
assert 0 < rl and (1/rl+abs(ws(0,rl))+wb(0,rl))**2 < et1*(u00+ws(1,rl)-wb(1,rl))
def wc(t: Nat, j: Nat) -> Real:
    return wC(t,j) if j < nw(t) else (-kk if t == 0 else u00-kk)
def wa(t: Nat, j: Nat) -> Real:
    return wA(t,j) if j < nw(t) else real(0)
nwm = max(nw(0),nw(1))+1
@table(2,nE,nwm,5)
def tX(t: Nat, i: Nat, j: Nat, k: Nat) -> Real:
    return eX(i,0) if k == 0 else eX(i,1)+wa(t,j) if k == 1 else eX(i,1)*eX(i,k)/(eX(i,1)+wa(t,j))
@table(2,nE,nwm)
def tS(t: Nat, i: Nat, j: Nat) -> Real:
    return (eX(i,1)*eS(i)+wa(t,j))/(eX(i,1)+wa(t,j))
@table(2,nE,nwm,5)
def tY(t: Nat, i: Nat, j: Nat, k: Nat) -> Real:
    return ms(eY(i,0), eY(i,1), eY(i,2), eY(i,3), eY(i,4),wc(t,j),eX(i,1)*wa(t,j)/(eX(i,1)+wa(t,j)),eX(i,2),eX(i,3),eX(i,4),1-eS(i),k)
def eo(x0: Real, x1: Real, x2: Real, x3: Real, x4: Real, s: Real, y0: Real, y1: Real, y2: Real, y3: Real, y4: Real, X0: Real, X1: Real, X2: Real, X3: Real, X4: Real, S: Real, Y0: Real, Y1: Real, Y2: Real, Y3: Real, Y4: Real) -> Real:
    @table(5)
    def c(k: Nat) -> Real:
        return cv(x0, x1, x2, x3, x4,X0, X1, X2, X3, X4,k)
    return ov(ms(y0, y1, y2, y3, y4,c(0), c(1), c(2), c(3), c(4),s-S,0), ms(y0, y1, y2, y3, y4,c(0), c(1), c(2), c(3), c(4),s-S,1), ms(y0, y1, y2, y3, y4,c(0), c(1), c(2), c(3), c(4),s-S,2), ms(y0, y1, y2, y3, y4,c(0), c(1), c(2), c(3), c(4),s-S,3), ms(y0, y1, y2, y3, y4,c(0), c(1), c(2), c(3), c(4),s-S,4),Y0, Y1, Y2, Y3, Y4)
def ek2(z0: Real, z1: Real, z2: Real, z3: Real, z4: Real, c0: Real, c1: Real, c2: Real, c3: Real, c4: Real, s: Real, Y0: Real, Y1: Real, Y2: Real, Y3: Real, Y4: Real) -> Real:
    @table(5)
    def p(k: Nat) -> Real:
        return ms(z0, z1, z2, z3, z4,Y0, Y1, Y2, Y3, Y4,1,k)
    return p(0)*cub(PI/p(1))*(c1*(6-4*c1*(sqr(s*p(2)-c2)+sqr(s*p(3)-c3)+sqr(s*p(4)-c4)+3*s*s/(2*p(1)))))
def ek(x0: Real, x1: Real, x2: Real, x3: Real, x4: Real, s: Real, y0: Real, y1: Real, y2: Real, y3: Real, y4: Real, X0: Real, X1: Real, X2: Real, X3: Real, X4: Real, S: Real, Y0: Real, Y1: Real, Y2: Real, Y3: Real, Y4: Real) -> Real:
    @table(5)
    def c(k: Nat) -> Real:
        return cv(x0, x1, x2, x3, x4,X0, X1, X2, X3, X4,k)
    return ek2(ms(y0, y1, y2, y3, y4,c(0), c(1), c(2), c(3), c(4),s-S,0), ms(y0, y1, y2, y3, y4,c(0), c(1), c(2), c(3), c(4),s-S,1), ms(y0, y1, y2, y3, y4,c(0), c(1), c(2), c(3), c(4),s-S,2), ms(y0, y1, y2, y3, y4,c(0), c(1), c(2), c(3), c(4),s-S,3), ms(y0, y1, y2, y3, y4,c(0), c(1), c(2), c(3), c(4),s-S,4),c(0), c(1), c(2), c(3), c(4),s-S,Y0, Y1, Y2, Y3, Y4)
def ec(x0: Real, x1: Real, x2: Real, x3: Real, x4: Real, s: Real, y0: Real, y1: Real, y2: Real, y3: Real, y4: Real, X0: Real, X1: Real, X2: Real, X3: Real, X4: Real, S: Real, Y0: Real, Y1: Real, Y2: Real, Y3: Real, Y4: Real) -> Real:
    return x0*X0*sm(ms(y0, y1, y2, y3, y4,Y0, Y1, Y2, Y3, Y4,1,0), ms(y0, y1, y2, y3, y4,Y0, Y1, Y2, Y3, Y4,1,1), ms(y0, y1, y2, y3, y4,Y0, Y1, Y2, Y3, Y4,1,2), ms(y0, y1, y2, y3, y4,Y0, Y1, Y2, Y3, Y4,1,3), ms(y0, y1, y2, y3, y4,Y0, Y1, Y2, Y3, Y4,1,4),x1+X1,s-S,X2-x2,X3-x3,X4-x4)
def ew(x0: Real, x1: Real, x2: Real, x3: Real, x4: Real, s: Real, y0: Real, y1: Real, y2: Real, y3: Real, y4: Real, X0: Real, X1: Real, X2: Real, X3: Real, X4: Real, S: Real, Y0: Real, Y1: Real, Y2: Real, Y3: Real, Y4: Real) -> Real:
    @table(5)
    def c(k: Nat) -> Real:
        return cv(x0, x1, x2, x3, x4,X0, X1, X2, X3, X4,k)
    @table(5)
    def z(k: Nat) -> Real:
        return ms(y0, y1, y2, y3, y4,c(0), c(1), c(2), c(3), c(4),s-S,k)
    a = x1+X1
    return sm(ms(z(0), z(1), z(2), z(3), z(4),Y0, Y1, Y2, Y3, Y4,1,0), ms(z(0), z(1), z(2), z(3), z(4),Y0, Y1, Y2, Y3, Y4,1,1), ms(z(0), z(1), z(2), z(3), z(4),Y0, Y1, Y2, Y3, Y4,1,2), ms(z(0), z(1), z(2), z(3), z(4),Y0, Y1, Y2, Y3, Y4,1,3), ms(z(0), z(1), z(2), z(3), z(4),Y0, Y1, Y2, Y3, Y4,1,4),1/a,1-(x1*s+X1*S)/a,(x1*x2+X1*X2)/a,(x1*x3+X1*X3)/a,(x1*x4+X1*X4)/a)
def rowo(x0: Real, x1: Real, x2: Real, x3: Real, x4: Real, s: Real, y0: Real, y1: Real, y2: Real, y3: Real, y4: Real, i: Nat) -> Real:
    @table(5)
    def z(k: Nat) -> Real:
        return ms(y0, y1, y2, y3, y4,cv(x0, x1, x2, x3, x4,bB(i,0), bB(i,1), bB(i,2), bB(i,3), bB(i,4),0), cv(x0, x1, x2, x3, x4,bB(i,0), bB(i,1), bB(i,2), bB(i,3), bB(i,4),1), cv(x0, x1, x2, x3, x4,bB(i,0), bB(i,1), bB(i,2), bB(i,3), bB(i,4),2), cv(x0, x1, x2, x3, x4,bB(i,0), bB(i,1), bB(i,2), bB(i,3), bB(i,4),3), cv(x0, x1, x2, x3, x4,bB(i,0), bB(i,1), bB(i,2), bB(i,3), bB(i,4),4),s-0,k)
    return sum(hH(i,j)*ov(z(0), z(1), z(2), z(3), z(4),bB(j,0), bB(j,1), bB(j,2), bB(j,3), bB(j,4)) for j in range(nb))
def rowk(x0: Real, x1: Real, x2: Real, x3: Real, x4: Real, s: Real, y0: Real, y1: Real, y2: Real, y3: Real, y4: Real, i: Nat) -> Real:
    @table(5)
    def c(k: Nat) -> Real:
        return cv(x0, x1, x2, x3, x4,bB(i,0), bB(i,1), bB(i,2), bB(i,3), bB(i,4),k)
    @table(5)
    def z(k: Nat) -> Real:
        return ms(y0, y1, y2, y3, y4,c(0), c(1), c(2), c(3), c(4),s-0,k)
    return sum(hH(i,j)*ek2(z(0), z(1), z(2), z(3), z(4),c(0), c(1), c(2), c(3), c(4),s-0,bB(j,0), bB(j,1), bB(j,2), bB(j,3), bB(j,4)) for j in range(nb))
@table(nE,nwm,5)
def tC(i: Nat, j: Nat, k: Nat) -> Real:
    return cl(tX(0,i,j,0), tX(0,i,j,1), tX(0,i,j,2), tX(0,i,j,3), tX(0,i,j,4),k)
iK = sum(sum(ek(eX(i,0), eX(i,1), eX(i,2), eX(i,3), eX(i,4),eS(i),eY(i,0), eY(i,1), eY(i,2), eY(i,3), eY(i,4),eX(j,0), eX(j,1), eX(j,2), eX(j,3), eX(j,4),eS(j),eY(j,0), eY(j,1), eY(j,2), eY(j,3), eY(j,4)) for j in range(nE)) for i in range(nE))
iW = sum(sum(ew(eX(i,0), eX(i,1), eX(i,2), eX(i,3), eX(i,4),eS(i),eY(i,0), eY(i,1), eY(i,2), eY(i,3), eY(i,4),eX(j,0), eX(j,1), eX(j,2), eX(j,3), eX(j,4),eS(j),eY(j,0), eY(j,1), eY(j,2), eY(j,3), eY(j,4)) for j in range(nE)) for i in range(nE))
def iO(t: Nat) -> Real:
    return sum(sum(sum(eo(tX(t,i,a,0), tX(t,i,a,1), tX(t,i,a,2), tX(t,i,a,3), tX(t,i,a,4),tS(t,i,a),tY(t,i,a,0), tY(t,i,a,1), tY(t,i,a,2), tY(t,i,a,3), tY(t,i,a,4),eX(j,0), eX(j,1), eX(j,2), eX(j,3), eX(j,4),eS(j),eY(j,0), eY(j,1), eY(j,2), eY(j,3), eY(j,4)) for j in range(nE)) for a in range(nw(t)+1)) for i in range(nE))
iKH = sum(sum(rowk(eX(i,0), eX(i,1), eX(i,2), eX(i,3), eX(i,4),eS(i),eY(i,0), eY(i,1), eY(i,2), eY(i,3), eY(i,4),j) for j in range(nb)) for i in range(nE))
iOH = sum(sum(sum(rowo(tX(0,i,a,0), tX(0,i,a,1), tX(0,i,a,2), tX(0,i,a,3), tX(0,i,a,4),tS(0,i,a),tY(0,i,a,0), tY(0,i,a,1), tY(0,i,a,2), tY(0,i,a,3), tY(0,i,a,4),j) for j in range(nb)) for a in range(nw(0)+1)) for i in range(nE))
iD = sum(sum((real(2) if j < i else real(1))*sum(sum(ec(tC(i,a,0), tC(i,a,1), tC(i,a,2), tC(i,a,3), tC(i,a,4),tS(0,i,a),tY(0,i,a,0), tY(0,i,a,1), tY(0,i,a,2), tY(0,i,a,3), tY(0,i,a,4),tC(j,b,0), tC(j,b,1), tC(j,b,2), tC(j,b,3), tC(j,b,4),tS(0,j,b),tY(0,j,b,0), tY(0,j,b,1), tY(0,j,b,2), tY(0,j,b,3), tY(0,j,b,4)) for b in range(nw(0)+1)) for a in range(nw(0)+1)) for j in range(i+1)) for i in range(nE))
eA = (th*th/cP-th)*iK+(2-2*th/cP)*iKH+(-2*th/cP)*iO(0)+2/cP*iOH+1/(4*pi)/cP*iD+iW+iO(1)


def cnt(i: Nat) -> Nat: ...
def qar(i: Nat) -> Real: ...
def vv(i: Nat, k: Nat) -> Real: ...
def vsite(i: Nat) -> Nat: ...
def sg(i: Nat, k: Nat) -> Real: ...
def ssite(i: Nat) -> Nat: ...
def cel(i: Nat, k: Nat) -> Real: ...
def rad(t: Nat, i: Nat) -> Real: ...
def rv(i: Nat) -> Real: ...
n1 = cnt(0)
n2 = cnt(1)
nv = n1+n2
ns = cnt(2)
nc = cnt(3)
nq = cnt(4)
de = qar(0)
e0 = qar(1)
eta = qar(2)
ep1 = qar(3)
ep2 = qar(4)
LL = qar(5)
@table(nv,5)
def vV(j: Nat, k: Nat) -> Real:
    return 2*(vv(j,0)+vv(j,5)) if k == 0 else vv(j,1) if k == 1 else nuc(vsite(j),k) if vsite(j) < 6 else vv(j,k)
def vS(j: Nat, k: Nat) -> Real:
    return vv(j,5) if k == 0 else vV(j,k)
def sG(j: Nat, k: Nat) -> Real:
    return sg(j,k) if k < 2 else nuc(ssite(j),k)
def rr(a: Nat, r: Real) -> Real:
    return e0+sum(vv(j,0)*exp(-vv(j,1)*r**2) if vsite(j) == a else real(0) for j in range(nv))+sum(sg(j,0)*cub(PI/sg(j,1))*sc(1/sg(j,1),r**2) if ssite(j) == a else real(0) for j in range(ns))
assert 0 < de and 0 < e0 and 0 < ep2 and 0 < LL
assert all(0 <= vv(j,0) and 0 < vv(j,1) for j in range(nv))
assert all(0 <= sg(j,0) and 0 < sg(j,1) and ssite(j) < 6 for j in range(ns))
assert all(0 < cel(j,0) and 0 < cel(j,1) for j in range(nc))
assert rv(0) <= 0 and all(nuc(a,0) <= e0*rv(nq) and all(nuc(a,0)-de/rv(i+1) <= rv(i)*rr(a,rv(i+1)) for i in range(nq)) for a in range(6))
eP = enn-sum(sum(co(cl(sG(i,0), sG(i,1), sG(i,2), sG(i,3), sG(i,4),0), cl(sG(i,0), sG(i,1), sG(i,2), sG(i,3), sG(i,4),1), cl(sG(i,0), sG(i,1), sG(i,2), sG(i,3), sG(i,4),2), cl(sG(i,0), sG(i,1), sG(i,2), sG(i,3), sG(i,4),3), cl(sG(i,0), sG(i,1), sG(i,2), sG(i,3), sG(i,4),4),cl(sG(j,0), sG(j,1), sG(j,2), sG(j,3), sG(j,4),0), cl(sG(j,0), sG(j,1), sG(j,2), sG(j,3), sG(j,4),1), cl(sG(j,0), sG(j,1), sG(j,2), sG(j,3), sG(j,4),2), cl(sG(j,0), sG(j,1), sG(j,2), sG(j,3), sG(j,4),3), cl(sG(j,0), sG(j,1), sG(j,2), sG(j,3), sG(j,4),4)) for j in range(ns)) for i in range(ns))/2+sum(sum(ov(vS(i,0), vS(i,1), vS(i,2), vS(i,3), vS(i,4),sG(j,0), sG(j,1), sG(j,2), sG(j,3), sG(j,4)) for j in range(ns)) for i in range(nv))-sum(sum(ki(vS(i,0), vS(i,1), vS(i,2), vS(i,3), vS(i,4),vS(j,0), vS(j,1), vS(j,2), vS(j,3), vS(j,4)) for j in range(nv)) for i in range(nv))/(8*pi)
def nt(t: Nat) -> Nat:
    return nc if t == 0 else nc+nv
def tg(t: Nat) -> Real:
    return ep1 if t == 0 else eta
@table(2,nc+nv,5)
def tf(t: Nat, j: Nat, k: Nat) -> Real:
    return ((cel(j,0)/(2*cel(j,1)) if t == 0 else -cel(j,0)) if k == 0 else cel(j,k)) if j < nc else ((real(1) if j-nc < n1 else real(2))*vV(j-nc,0) if k == 0 else vV(j-nc,k))
@table(2,nc+nv)
def fv(t: Nat, j: Nat) -> Real:
    return max(tf(t,j,0),real(0))*exp(-tf(t,j,1)*rad(t,j)**2)
@table(2,nc+nv,5)
def tlo(t: Nat, j: Nat, k: Nat) -> Real:
    return tf(t,j,k)-rad(t,j)
@table(2,nc+nv,5)
def thi(t: Nat, j: Nat, k: Nat) -> Real:
    return tf(t,j,k)+rad(t,j)
def nval(p0: Real, p1: Real, p2: Real, p3: Real, p4: Real, x: Real, y: Real, z: Real, h: Real) -> Real:
    l = 2*p1*h*(abs(x-p2)+abs(y-p3)+abs(z-p4))
    return exp(l)-l if 0 < p0 else 1-3*p1*h*h
def bx(t: Nat, x: Real, y: Real, z: Real, h: Real) -> Real:
    xa = x-h
    xb = x+h
    ya = y-h
    yb = y+h
    za = z-h
    zb = z+h
    @table(nt(t))
    def far(j: Nat) -> Nat:
        return 0 if xb < tlo(t,j,2) or thi(t,j,2) < xa or yb < tlo(t,j,3) or thi(t,j,3) < ya or zb < tlo(t,j,4) or thi(t,j,4) < za else 1
    @table(nt(t))
    def e(j: Nat) -> Real:
        return real(0) if far(j) == 0 else tf(t,j,0)*exp(-tf(t,j,1)*(sqr(x-tf(t,j,2))+sqr(y-tf(t,j,3))+sqr(z-tf(t,j,4))))
    def g(k: Nat, u: Real) -> Real:
        return abs(sum(real(0) if far(j) == 0 else e(j)*tf(t,j,1)*(tf(t,j,k)-u) for j in range(nt(t))))
    return sum(fv(t,j) if far(j) == 0 else e(j)*nval(tf(t,j,0), tf(t,j,1), tf(t,j,2), tf(t,j,3), tf(t,j,4),x,y,z,h) for j in range(nt(t)))+2*h*(g(2,x)+g(3,y)+g(4,z))
def mid(n: Nat, i: Nat, x: Real, h: Real) -> Real:
    return x-h+(2*real(i)+1)*(h/real(n))
def oct(d: Nat, t: Nat, x: Real, y: Real, z: Real, h: Real) -> Nat:
    return 1 if d == 0 else 0 if bx(t,x,y,z,h) < tg(t) else sum(sum(sum(oct(d-1,t,mid(2,i,x,h),mid(2,j,y,h),mid(2,k,z,h),h/2) for k in range(2)) for j in range(2)) for i in range(2))
assert all(sum(fv(t,j) for j in range(nt(t))) < tg(t) and all(0 <= rad(t,j) and all(-LL < tlo(t,j,k+2) and thi(t,j,k+2) < LL for k in range(3)) for j in range(nt(t))) for t in range(2))
assert all(all(oct(40,t,mid(10,p%10,0,LL),mid(10,p//10%10,0,LL),mid(10,p//100,0,LL),LL/10) == 0 for p in range(1000)) for t in range(2))


def mL(i: Nat, j: Nat) -> Real: ...
def mA(i: Nat, j: Nat) -> Real: ...
def mC(i: Nat, j: Nat) -> Real: ...
def pq(i: Nat, j: Nat) -> Real: ...
def pu(i: Nat, j: Nat) -> Real: ...
def pz(i: Nat, j: Nat) -> Real: ...
eb = abs(qar(6))
tt = 1-th-48*de
cQ = tt-ep1-ep2
def v1(j: Nat, k: Nat) -> Real:
    return vV(j,k) if j < n1 else -eta if k == 0 else real(0)
@table(nb,n1+1,5)
def vb(i: Nat, a: Nat, k: Nat) -> Real:
    return cl(ms(bB(i,0), bB(i,1), bB(i,2), bB(i,3), bB(i,4),v1(a,0), v1(a,1), v1(a,2), v1(a,3), v1(a,4),1,0), ms(bB(i,0), bB(i,1), bB(i,2), bB(i,3), bB(i,4),v1(a,0), v1(a,1), v1(a,2), v1(a,3), v1(a,4),1,1), ms(bB(i,0), bB(i,1), bB(i,2), bB(i,3), bB(i,4),v1(a,0), v1(a,1), v1(a,2), v1(a,3), v1(a,4),1,2), ms(bB(i,0), bB(i,1), bB(i,2), bB(i,3), bB(i,4),v1(a,0), v1(a,1), v1(a,2), v1(a,3), v1(a,4),1,3), ms(bB(i,0), bB(i,1), bB(i,2), bB(i,3), bB(i,4),v1(a,0), v1(a,1), v1(a,2), v1(a,3), v1(a,4),1,4),k)
@table(nb,5)
def bc(i: Nat, k: Nat) -> Real:
    return cl(bB(i,0), bB(i,1), bB(i,2), bB(i,3), bB(i,4),k)
@table(nc,5)
def cc(i: Nat, k: Nat) -> Real:
    return cl(cel(i,0), cel(i,1), cel(i,2), cel(i,3), cel(i,4),k)
@table(nb,nb)
def bS(i: Nat, j: Nat) -> Real:
    return ov(bB(i,0), bB(i,1), bB(i,2), bB(i,3), bB(i,4),bB(j,0), bB(j,1), bB(j,2), bB(j,3), bB(j,4))
@table(nb,nb)
def bT(i: Nat, j: Nat) -> Real:
    return ki(bB(i,0), bB(i,1), bB(i,2), bB(i,3), bB(i,4),bB(j,0), bB(j,1), bB(j,2), bB(j,3), bB(j,4))
@table(nb,nb)
def bV(i: Nat, j: Nat) -> Real:
    return sum(ov(bB(i,0), bB(i,1), bB(i,2), bB(i,3), bB(i,4),ms(bB(j,0), bB(j,1), bB(j,2), bB(j,3), bB(j,4),v1(a,0), v1(a,1), v1(a,2), v1(a,3), v1(a,4),1,0), ms(bB(j,0), bB(j,1), bB(j,2), bB(j,3), bB(j,4),v1(a,0), v1(a,1), v1(a,2), v1(a,3), v1(a,4),1,1), ms(bB(j,0), bB(j,1), bB(j,2), bB(j,3), bB(j,4),v1(a,0), v1(a,1), v1(a,2), v1(a,3), v1(a,4),1,2), ms(bB(j,0), bB(j,1), bB(j,2), bB(j,3), bB(j,4),v1(a,0), v1(a,1), v1(a,2), v1(a,3), v1(a,4),1,3), ms(bB(j,0), bB(j,1), bB(j,2), bB(j,3), bB(j,4),v1(a,0), v1(a,1), v1(a,2), v1(a,3), v1(a,4),1,4)) for a in range(n1+1))
@table(nb,nb)
def bW(i: Nat, j: Nat) -> Real:
    return sum(ov(bB(i,0), bB(i,1), bB(i,2), bB(i,3), bB(i,4),ms(bB(j,0), bB(j,1), bB(j,2), bB(j,3), bB(j,4),vV(n1+a,0), vV(n1+a,1), vV(n1+a,2), vV(n1+a,3), vV(n1+a,4),1,0), ms(bB(j,0), bB(j,1), bB(j,2), bB(j,3), bB(j,4),vV(n1+a,0), vV(n1+a,1), vV(n1+a,2), vV(n1+a,3), vV(n1+a,4),1,1), ms(bB(j,0), bB(j,1), bB(j,2), bB(j,3), bB(j,4),vV(n1+a,0), vV(n1+a,1), vV(n1+a,2), vV(n1+a,3), vV(n1+a,4),1,2), ms(bB(j,0), bB(j,1), bB(j,2), bB(j,3), bB(j,4),vV(n1+a,0), vV(n1+a,1), vV(n1+a,2), vV(n1+a,3), vV(n1+a,4),1,3), ms(bB(j,0), bB(j,1), bB(j,2), bB(j,3), bB(j,4),vV(n1+a,0), vV(n1+a,1), vV(n1+a,2), vV(n1+a,3), vV(n1+a,4),1,4)) for a in range(n2))
@table(nb,nb)
def g10(i: Nat, j: Nat) -> Real:
    return sum(sum(co(vb(i,a,0), vb(i,a,1), vb(i,a,2), vb(i,a,3), vb(i,a,4),vb(j,b,0), vb(j,b,1), vb(j,b,2), vb(j,b,3), vb(j,b,4)) for b in range(n1+1)) for a in range(n1+1)) if j <= i else real(0)
@table(nb,nb)
def g11(i: Nat, j: Nat) -> Real:
    return g10(i,j) if j <= i else g10(j,i)
@table(nb,nb)
def g12(i: Nat, j: Nat) -> Real:
    return sum(co(vb(i,a,0), vb(i,a,1), vb(i,a,2), vb(i,a,3), vb(i,a,4),bc(j,0), bc(j,1), bc(j,2), bc(j,3), bc(j,4)) for a in range(n1+1))
@table(nb,nb)
def g22(i: Nat, j: Nat) -> Real:
    return co(bc(i,0), bc(i,1), bc(i,2), bc(i,3), bc(i,4),bc(j,0), bc(j,1), bc(j,2), bc(j,3), bc(j,4))
@table(nb,nb)
def mM(i: Nat, j: Nat) -> Real:
    return tt*bT(i,j)-bV(i,j)-2*bW(i,j)-1/(4*pi)/cQ*g11(i,j)
@table(nb,nb)
def mN(i: Nat, j: Nat) -> Real:
    return (-2)*bS(i,j)-2/(4*pi)/cQ*g12(i,j)
@table(nb,nb)
def mT2(i: Nat, j: Nat) -> Real:
    return 2*bT(i,j)
@table(nb,nb)
def mG(i: Nat, j: Nat) -> Real:
    return (-1/(4*pi)/cQ)*g22(i,j)
@table(nb,nb)
def mV(i: Nat, j: Nat) -> Real:
    return 2/cQ*bV(i,j)
@table(nb,nb)
def mS(i: Nat, j: Nat) -> Real:
    return 2/cQ*bS(i,j)
@table(nb,nb)
def mU(i: Nat, j: Nat) -> Real:
    return (-1/cQ)*bT(i,j)
@table(nb,nb)
def mI(i: Nat, j: Nat) -> Real:
    return -real(1) if i == j else real(0)
@table(nb,nb)
def mZ(i: Nat, j: Nat) -> Real:
    return (-eb)*bS(i,j)
@table(nb,nb)
def mH(i: Nat, j: Nat) -> Real:
    return (-1/cP)*bT(i,j)
@table(nb,nb+nb)
def pa(i: Nat, j: Nat) -> Real:
    return real(1) if j == i else real(0)
@table(nb,nb+nb)
def pv(i: Nat, j: Nat) -> Real:
    return real(1) if j == nb+i else real(0)
@table(nb,nb+nb)
def ph(i: Nat, j: Nat) -> Real:
    return sum(hH(i,k)*pv(k,j) for k in range(nb))
@table(nb,nb+nb)
def pl(i: Nat, j: Nat) -> Real:
    return 0.5*sum(mL(i,k)*pv(k,j) for k in range(nb))-pq(i,j)
@table(nb,nb+nb)
def pb(i: Nat, j: Nat) -> Real:
    return sum(mL(k,i)*pl(k,j) for k in range(nb))-sum((mA(i,k)-mA(k,i))*pv(k,j) for k in range(nb))-eb*pz(i,j)
@table(nb,nb+nb)
def zmM(i: Nat, j: Nat) -> Real:
    return sum(mM(i,k)*pa(k,j) for k in range(nb))
@table(nb,nb+nb)
def zmN(i: Nat, j: Nat) -> Real:
    return sum(mN(i,k)*pb(k,j) for k in range(nb))
@table(nb,nb+nb)
def zmT2(i: Nat, j: Nat) -> Real:
    return sum(mT2(i,k)*ph(k,j) for k in range(nb))
@table(nb,nb+nb)
def zmG(i: Nat, j: Nat) -> Real:
    return sum(mG(i,k)*pb(k,j) for k in range(nb))
@table(nb,nb+nb)
def zmV(i: Nat, j: Nat) -> Real:
    return sum(mV(i,k)*pa(k,j) for k in range(nb))
@table(nb,nb+nb)
def zmS(i: Nat, j: Nat) -> Real:
    return sum(mS(i,k)*pb(k,j) for k in range(nb))
@table(nb,nb+nb)
def zmU(i: Nat, j: Nat) -> Real:
    return sum(mU(i,k)*pu(k,j) for k in range(nb))
@table(nb,nb+nb)
def zmI(i: Nat, j: Nat) -> Real:
    return sum(mI(i,k)*pq(k,j) for k in range(nb))
@table(nb,nb+nb)
def zmC(i: Nat, j: Nat) -> Real:
    return sum(mC(i,k)*pv(k,j) for k in range(nb))
@table(nb,nb+nb)
def zmH(i: Nat, j: Nat) -> Real:
    return sum(mH(i,k)*ph(k,j) for k in range(nb))
@table(nb,nb+nb)
def zmZ(i: Nat, j: Nat) -> Real:
    return sum(mZ(i,k)*pz(k,j) for k in range(nb))
def big(i: Nat, j: Nat) -> Real:
    return sum(pa(k,i)*zmM(k,j) for k in range(nb))+sum(pa(k,i)*zmN(k,j) for k in range(nb))+sum(pa(k,i)*zmT2(k,j) for k in range(nb))+sum(pb(k,i)*zmG(k,j) for k in range(nb))+sum(pu(k,i)*zmV(k,j) for k in range(nb))+sum(pu(k,i)*zmS(k,j) for k in range(nb))+sum(pu(k,i)*zmU(k,j) for k in range(nb))+sum(pq(k,i)*zmI(k,j) for k in range(nb))+sum(pv(k,i)*zmC(k,j) for k in range(nb))+sum(ph(k,i)*zmH(k,j) for k in range(nb))+sum(pz(k,i)*zmZ(k,j) for k in range(nb))
def cA(i: Nat, j: Nat) -> Real:
    return (ep2*cc(i,0) if i == j else real(0))-1/(4*pi)*co(cc(i,0), cc(i,1), cc(i,2), cc(i,3), cc(i,4),cc(j,0), cc(j,1), cc(j,2), cc(j,3), cc(j,4))
def cO(i: Nat, j: Nat) -> Real:
    return ov(cel(i,0), cel(i,1), cel(i,2), cel(i,3), cel(i,4),bB(j,0), bB(j,1), bB(j,2), bB(j,3), bB(j,4))
assert 0 < cQ and all(0 <= vV(n1+a,0) for a in range(n2))
assert psd(nb, lambda i, j: bT(i,j)-(0.000000000001 if i == j else real(0)))
def cU(i: Nat, j: Nat) -> Real: ...
@table(nc,nb)
def cZ(i: Nat, k: Nat) -> Real:
    return 2*cO(i,k)-sum(cU(l,i)*bT(l,k) for l in range(nb))
assert psd(nc, lambda i, j: cA(i,j)+sum(cZ(i,k)*cU(k,j) for k in range(nb)))
assert psd(nb+nb, lambda i, j: big(i,j))
lE = eP-eA-10.5*(kk+eta+eb+12*e0)-sum(sum(mC(i,j)*bS(i,j) for j in range(nb)) for i in range(nb))

assert -97.427 < show(lE) and show(uE) < -93.938
```

The certificate's arrays, by value or by size: un_ = 146; uB: 146 × 5; uO: 146 × 146; uw0: 146; nb_ = 215; ne_ = 500; nw = [9, 23]; par = [0.275, 0.004568308758795547, 1.8265259527618667, 0.022, 0.004042547066987284, 3.211915346502863]; bB: 215 × 5; eX: 500 × 5; eY: 500 × 5; eS: 500; wC: 2 × 23; wA: 2 × 23; hH: 215 × 215; nr_ = 200000; rg: 200001; cnt = [83, 63, 29, 1326, 224000]; qar = [1e-06, 0.0002, 2e-06, 0.345, 0.20816535430251829, 35.123456789, 0.01]; vv: 146 × 6; vsite: 146; sg: 29 × 5; ssite = [0, 0, 0, 0, 0, 0, 1, 1, 1, 2, 2, 2, 2, 2, 2, 3, 3, 3, 3, 3, 4, 4, 4, 4, 4, 4, 5, 5, 5]; cel: 1326 × 5; rad: 2 × 1472; rv: 224001; mL: 215 × 215; mA: 215 × 215; mC: 215 × 215; pq: 215 × 430; pu: 215 × 430; pz: 215 × 430; cU: 215 × 1326.

The calls to `show` printed:

```text
[-97.39910591810657352644250 +/- 1.48e-25]
[-93.95404410046085080060442 +/- 1.73e-22]
```

## Proof

Comments that start with `-->` or `/->` are Lean's own output: what is new in the first goal and its hypotheses before the next tactic, apart from very long entries. In them, … is a subterm that hasn't changed since that goal or hypothesis was last shown.

```lean
-- Left out here: 837 repetitive declarations (Config, unit, unitOf, …, gaussian_poincare).
section
noncomputable section
namespace MM
open QM Real Finset Filter Topology
variable {ι κ : Type*} {f g h V : Fn}
@[fun_prop] structure Nice (f : Space → ℝ) : Prop where
  t : Trial f
  d : Differentiable ℝ f
@[fun_prop] lemma Nice.add (hf : Nice f) (hg : Nice g) : Nice fun x => f x+g x := by
  cases hf; cases hg; /-> t✝¹ : Trial f;  d✝¹ : Differentiable ℝ f;  t✝ : Trial g;  d✝ : Differentiable ℝ g -/ constructor <;> fun_prop
@[fun_prop] lemma Nice.mul (hf : Nice f) (hg : Nice g) : Nice fun x => f x*g x := by
  cases hf; cases hg; constructor <;> fun_prop
@[fun_prop] lemma Nice.sm (hf : Nice f) (c : ℝ) : Nice fun x => c*f x := by
  cases hf; /-> t✝ : Trial f;  d✝ : Differentiable ℝ f -/ constructor <;> fun_prop
lemma Nice.sum {s : Finset ι} {u : ι → Fn} (hu : ∀ i ∈ s, Nice (u i)) : Nice fun x => ∑ i ∈ s, u i x :=
  ⟨Trial.sum _ fun i hi => (hu i hi).t, Differentiable.fun_sum fun i hi => (hu i hi).d⟩
lemma nice_test (hf : Test f) : Nice f := ⟨hf.trial, hf.smooth.differentiable (by simp)⟩
def lc (s : Finset ι) (u : ι → Fn) (c : ι → ℝ) : Fn := fun x => ∑ i ∈ s, c i*u i x
lemma Nice.lc {s : Finset ι} {u : ι → Fn} (hu : ∀ i ∈ s, Nice (u i)) (c) : Nice (lc s u c) :=
  Nice.sum fun i hi => (hu i hi).sm _
def l2 (a b : ℝ) (f g : Fn) : Fn := fun x => a*f x+b*g x
lemma Nice.l2 (hf : Nice f) (hg : Nice g) (a b) : Nice (l2 a b f g) := (hf.sm a).add (hg.sm b)
def ip (f g : Fn) := ∫ x, f x*g x
def wp (V f g : Fn) := ∫ x, V x*(f x*g x)
def kp (f g : Fn) := ∫ x, ∑ k, pd (unit k) f x*pd (unit k) g x
def DD (f g : Fn) := ∫ x, ∫ y, f x*g y/‖x-y‖
structure Bil (B : Fn → Fn → ℝ) : Prop where
  sy : ∀ f g, B f g = B g f
  ad : ∀ {f g h}, Nice f → Nice g → Nice h → B (fun x => f x+g x) h = B f h+B g h
  sm : ∀ c f g, B (fun x => c*f x) g = c*B f g
lemma bw (hV : Weight V) : Bil (wp V) where
  sy f g := by simp only [wp, mul_comm]
  ad := by
    --> ⊢ ∀ {f g h : Space → ℝ}, Nice f → Nice g → Nice h → wp V (fun x => f x + g x) h = wp V f h + wp V g h
    rintro f g h ⟨_,_⟩ ⟨_,_⟩ ⟨_,_⟩
    --> f g h : Space → ℝ;  t✝² : Trial f;  d✝² : Differentiable ℝ f;  t✝¹ : Trial g
    --> d✝¹ : Differentiable ℝ g;  t✝ : Trial h;  d✝ : Differentiable ℝ h
    simp only [wp, add_mul, mul_add]; /-> ⊢ ∫ (x : Space), V x * (f x * h x) + V x * (g x * h x) = (∫ (x : Space), V x * (f x * h x)) + ∫ (x : Space), V x * (g x * h x) -/ apply integral_add <;> fun_prop
  sm c f g := by simp only [wp, ← integral_const_mul]; congr 1; ext; /-> x✝ : Space  ⊢ V x✝ * (c * f x✝ * g x✝) = c * (V x✝ * (f x✝ * g x✝)) -/ ring
lemma bi : Bil ip := by
  convert bw (V := fun _ => 1) (by fun_prop); ext; /-> x✝¹ x✝ : Space → ℝ  ⊢ ip x✝¹ x✝ = wp (fun x => 1) x✝¹ x✝ -/ simp [ip, wp]
lemma bk : Bil kp where
  sy f g := by simp only [kp, mul_comm]
  ad := by
    --> ⊢ ∀ {f g h : Space → ℝ}, Nice f → Nice g → Nice h → kp (fun x => f x + g x) h = kp f h + kp g h
    rintro f g h ⟨_,a⟩ ⟨_,b⟩ ⟨_,_⟩
    --> f g h : Space → ℝ;  t✝² : Trial f;  a : Differentiable ℝ f;  t✝¹ : Trial g;  b : Differentiable ℝ g
    --> t✝ : Trial h;  d✝ : Differentiable ℝ h
    simp only [kp, pd_add (a _) (b _), add_mul, sum_add_distrib]; /-> ⊢ ∫ (x : Space), ∑ x_1, pd (unit x_1) f x * pd (unit x_1) h x + ∑ x_1, pd (unit x_1) g x * pd (unit x_1) h x = (∫ (x : Space), ∑ k, pd (unit k) f x * pd (unit k) h x) + ∫ (x : Space), ∑ k, pd (unit k) g x * pd (unit k) h x -/ apply integral_add <;> fun_prop
  sm c f g := by simp only [kp, pd_const_mul, ← integral_const_mul, mul_sum, mul_assoc]
lemma dint (hf : Rapid f) (hg : Rapid g) : Integrable (fun p : Space × Space => f p.1*g p.2/‖p.1-p.2‖) (volume.prod volume) :=
  Electrostatics.integrable hf hg
lemma bd_sy (hf : Nice f) (hg : Nice g) : DD f g = DD g f :=
  (posKernel_coulomb (u := ![f, g]) (Fin.forall_fin_two.2 ⟨hf.t.rapid, hg.t.rapid⟩)).symm 0 1
def dp (f g : Fn) := ∫ p : Space × Space, f p.1*g p.2/‖p.1-p.2‖ ∂(volume.prod volume)
lemma dp_eq (hf : Nice f) (hg : Nice g) : dp f g = ∫ x, ∫ y, f x*g y/‖x-y‖ := integral_prod _ (dint hf.t.rapid hg.t.rapid)
lemma dp_eq' (hf : Nice f) (hg : Nice g) : dp f g = ∫ x, f x*∫ y, 1/‖y-x‖*g y := by
  simp only [dp_eq hf hg, ← integral_const_mul]; congr! 4; rw [norm_sub_rev]; /-> x✝¹ x✝ : Space  ⊢ f x✝¹ * g x✝ / ‖x✝ - x✝¹‖ = f x✝¹ * (1 / ‖x✝ - x✝¹‖ * g x✝) -/ ring
lemma bd : Bil dp where
  sy f g := by
    --> ⊢ dp f g = dp g f
    rw [dp, ← integral_prod_swap]; simp only [dp, Prod.swap]; congr! 2; rw [norm_sub_rev]; /-> x✝ : Space × Space  ⊢ f x✝.2 * g x✝.1 / ‖x✝.1 - x✝.2‖ = g x✝.1 * f x✝.2 / ‖x✝.1 - x✝.2‖ -/ ring
  ad hf hg hh := by
    --> ⊢ dp (fun x => f✝ x + g✝ x) h✝ = dp f✝ h✝ + dp g✝ h✝
    simp only [dp, add_mul, add_div]; /-> ⊢ ∫ (p : Space × Space), f✝ p.1 * h✝ p.2 / ‖p.1 - p.2‖ + g✝ p.1 * h✝ p.2 / ‖p.1 - p.2‖ ∂volume.prod volume = ∫ (p : Space × Space), f✝ p.1 * h✝ p.2 / ‖p.1 - p.2‖ ∂volume.prod volume + ∫ (p : Space × Space), g✝ p.1 * h✝ p.2 / ‖p.1 - p.2‖ ∂volume.prod volume -/ exact integral_add (dint hf.t.rapid hh.t.rapid) (dint hg.t.rapid hh.t.rapid)
  sm c f g := by simp only [dp, ← integral_const_mul]; congr 1; ext; /-> x✝ : Space × Space  ⊢ c * f x✝.1 * g x✝.2 / ‖x✝.1 - x✝.2‖ = c * (f x✝.1 * g x✝.2 / ‖x✝.1 - x✝.2‖) -/ ring
namespace Bil
variable {B : Fn → Fn → ℝ} (b : Bil B) {s : Finset ι} {t : Finset κ} {u : ι → Fn} {v : κ → Fn}
include b
lemma sr (c f g) : B f (fun x => c*g x) = c*B f g := by rw [b.sy, b.sm, b.sy]
lemma sl (hu : ∀ i ∈ s, Nice (u i)) (hg : Nice g) : B (fun x => ∑ i ∈ s, u i x) g = ∑ i ∈ s, B (u i) g := by
  classical
  induction s using Finset.induction_on with
  --> hu : ∀ i ∈ ∅, Nice (u i)  ⊢ B (fun x => ∑ i ∈ ∅, u i x) g = ∑ i ∈ ∅, B (u i) g
  | empty => simpa using b.sm 0 g g
  | insert a s ha ih =>
    --> a : ι;  ha : a ∉ s;  ih : (∀ i ∈ s, Nice (u i)) → B (fun x => ∑ i ∈ s, u i x) g = ∑ i ∈ s, B (u i) g
    --> hu : ∀ i ∈ insert a s, Nice (u i)
    --> ⊢ B (fun x => ∑ i ∈ insert a s, u i x) g = ∑ i ∈ insert a s, B (u i) g
    rw [forall_mem_insert] at hu
    --> hu : Nice (u a) ∧ ∀ x ∈ s, Nice (u x)
    simp only [sum_insert ha]; /-> ⊢ B (fun x => u a x + ∑ i ∈ s, u i x) g = B (u a) g + ∑ i ∈ s, B (u i) g -/ rw [b.ad hu.1 (.sum hu.2) hg, ih hu.2]
lemma rs (hu : ∀ i ∈ s, Nice (u i)) (hg : Nice g) : B g (fun x => ∑ i ∈ s, u i x) = ∑ i ∈ s, B g (u i) := by
  simp only [b.sy g, b.sl hu hg]
lemma ss (hu : ∀ i ∈ s, Nice (u i)) (hv : ∀ i ∈ t, Nice (v i)) :
    B (fun x => ∑ i ∈ s, u i x) (fun x => ∑ i ∈ t, v i x) = ∑ i ∈ s, ∑ j ∈ t, B (u i) (v j) := by
  rw [b.sl hu (.sum hv)]; /-> ⊢ (∑ i ∈ s, B (u i) fun x => ∑ i ∈ t, v i x) = ∑ i ∈ s, ∑ j ∈ t, B (u i) (v j) -/ exact sum_congr rfl fun i hi => b.rs hv (hu i hi)
lemma ll (hu : ∀ i ∈ s, Nice (u i)) (hg : Nice g) (c) : B (lc s u c) g = ∑ i ∈ s, c i*B (u i) g := by
  unfold lc; rw [b.sl (fun i hi => (hu i hi).sm _) hg]; /-> ⊢ ∑ i ∈ s, B (fun x => c i * u i x) g = ∑ i ∈ s, c i * B (u i) g -/ simp only [b.sm]
lemma lr (hu : ∀ i ∈ s, Nice (u i)) (hg : Nice g) (c) : B g (lc s u c) = ∑ i ∈ s, c i*B g (u i) := by
  simp only [b.sy g, b.ll hu hg]
lemma cc (hu : ∀ i ∈ s, Nice (u i)) (hv : ∀ i ∈ t, Nice (v i)) (c d) :
    B (lc s u c) (lc t v d) = ∑ i ∈ s, ∑ j ∈ t, c i*B (u i) (v j)*d j := by
  rw [b.ll hu (.lc hv _)]; refine sum_congr rfl fun i hi => ?_
  --> i : ι;  hi : i ∈ s  ⊢ c i * B (u i) (lc t v d) = ∑ j ∈ t, c i * B (u i) (v j) * d j
  rw [b.lr hv (hu i hi), mul_sum]; /-> ⊢ ∑ i_1 ∈ t, c i * (d i_1 * B (u i) (v i_1)) = ∑ j ∈ t, c i * B (u i) (v j) * d j -/ exact sum_congr rfl fun _ _ => by ring
lemma l (hf : Nice f) (hg : Nice g) (hh : Nice h) (p q) : B (l2 p q f g) h = p*B f h+q*B g h := by
  unfold l2; /-> ⊢ B (fun x => p * f x + q * g x) h = p * B f h + q * B g h -/ rw [b.ad (hf.sm _) (hg.sm _) hh, b.sm, b.sm]
lemma r (hf : Nice f) (hg : Nice g) (hh : Nice h) (p q) : B h (l2 p q f g) = p*B h f+q*B h g := by
  simp only [b.sy h, b.l hf hg hh]
lemma q (hf : Nice f) (hg : Nice g) (p q) : B (l2 p q f g) (l2 p q f g) = p^2*B f f+2*p*q*B f g+q^2*B g g := by
  rw [b.l hf hg (hf.l2 hg _ _), b.r hf hg hf, b.r hf hg hg, b.sy g f]; /-> ⊢ p * (p * B f f + q * B f g) + q * (p * B f g + q * B g g) = p ^ 2 * B f f + 2 * p * q * B f g + q ^ 2 * B g g -/ ring
end Bil
def HI (f : Fn) (r : ℝ) : Prop := Integrable f ∧ ∫ x, f x = r
lemma HI.add {a b} (p : HI f a) (q : HI g b) : HI (fun x => f x+g x) (a+b) := ⟨p.1.add q.1, by rw [integral_add p.1 q.1, p.2, q.2]⟩
lemma HI.sub {a b} (p : HI f a) (q : HI g b) : HI (fun x => f x-g x) (a-b) := ⟨p.1.sub q.1, by rw [integral_sub p.1 q.1, p.2, q.2]⟩
lemma HI.sm {a} (p : HI f a) (c) : HI (fun x => c*f x) (c*a) := ⟨p.1.const_mul c, by rw [integral_const_mul, p.2]⟩
lemma HI.sum {s : Finset ι} {u : ι → Fn} {a : ι → ℝ} (p : ∀ i ∈ s, HI (u i) (a i)) : HI (fun x => ∑ i ∈ s, u i x) (∑ i ∈ s, a i) :=
  ⟨integrable_finsetSum _ fun i hi => (p i hi).1, by rw [integral_finsetSum _ fun i hi => (p i hi).1]; exact sum_congr rfl fun i hi => (p i hi).2⟩
lemma HI.cg {a b} (p : HI f a) (e : ∀ x, f x = g x) (r : a = b) : HI g b := by rwa [← funext e, ← r]
lemma HI.le {a b} (p : HI f a) (q : HI g b) (e : ∀ᵐ x, f x ≤ g x) : a ≤ b := by
  rw [← p.2, ← q.2]; exact integral_mono_ae p.1 q.1 e
lemma hw_ (hV : Weight V) (hf : Nice f) (hg : Nice g) : HI (fun x => V x*(f x*g x)) (wp V f g) := by
  cases hf; cases hg; exact ⟨by fun_prop, rfl⟩
lemma hi_ (hf : Nice f) (hg : Nice g) : HI (fun x => f x*g x) (ip f g) := ⟨(hf.mul hg).t.integrable, rfl⟩
lemma hd_ (hf : Nice f) (hg : Nice g) : HI (fun x => f x*∫ y, 1/‖y-x‖*g y) (dp f g) := by
  refine ⟨?_, (dp_eq' hf hg).symm⟩
  --> ⊢ Integrable (fun x => f x * ∫ (y : Space), 1 / ‖y - x‖ * g y) volume
  refine (dint hf.t.rapid hg.t.rapid).integral_prod_left.congr (.of_forall fun x => ?_)
  --> x : Space  ⊢ (fun x => ∫ (y : Space), f (x, y).1 * g (x, y).2 / ‖(x, y).1 - (x, y).2‖) x = … x
  simp only [← integral_const_mul]; congr! 2; rw [norm_sub_rev]; /-> ⊢ f x * g x✝ / ‖x✝ - x‖ = f x * (1 / ‖x✝ - x‖ * g x✝) -/ ring
lemma kp_eq (f) : kp f f = ∫ x, gradSq f x := by simp only [kp, gradSq, sq]
lemma nsq (x : Space) : ‖x‖^2 = x 0^2+x 1^2+x 2^2 := by simp [EuclideanSpace.norm_sq_eq, Fin.sum_univ_three]
def cw (R : Space) : Fn := fun x => 1/‖x-R‖
def hwt (R : Space) : Fn := fun x => 1/‖x-R‖^2
lemma wcw (R) : Weight (cw R) := by unfold cw; simpa using Weight.inv_norm (Onto.id.sub_const R)
lemma whw (R) : Weight (hwt R) := by unfold hwt; simpa using Weight.inv_norm_sq (Onto.id.sub_const R)
lemma tkp {F G} (p : Approximates F f) (q : Approximates G g) : Tendsto (fun n => kp (F n) (G n)) atTop (𝓝 (kp f g)) := by
  simp only [kp, Fin.sum_univ_three]
  --> ⊢ Tendsto (fun n => ∫ (x : Space), pd (unit 0) (F n) x * pd (unit 0) (G n) x + pd (unit 1) (F n) x * pd (unit 1) (G n) x + pd (unit 2) (F n) x * pd (unit 2) (G n) x) atTop (𝓝 (∫ (x : Space), pd (unit 0) f x * pd (unit 0) g x + pd (unit 1) f x * pd (unit 1) g x + pd (unit 2) f x * pd (unit 2) g x))
  have := fun k => (p.slope (unit k)).mul (q.slope (unit k))
  --> this : ∀ (k : Fin 3), Converges (fun n x => pd (unit k) (F n) x * pd (unit k) (G n) x) fun x => pd (unit k) f x * pd (unit k) g x
  exact (((this 0).add (this 1)).add (this 2)).integral
lemma hyd (hf : Nice f) (R) (a b : ℝ) : a*(1-a)*wp (hwt R) f f+2*b*(1-a)*wp (cw R) f f ≤ kp f f+b^2*ip f f := by
  obtain ⟨F, p⟩ := hf.t.exists_approximates
  --> F : ℕ → Space → ℝ;  p : Approximates F f
  have q := p.value.mul p.value
  --> q : Converges (fun n x => F n x * F n x) fun x => f x * f x
  refine le_of_tendsto_of_tendsto' (((q.integral_mul (whw R)).const_mul _).add ((q.integral_mul (wcw R)).const_mul _)) ((tkp p p).add (q.integral.const_mul _)) fun n => ?_
  --> n : ℕ
  --> ⊢ (a * (1 - a) * ∫ (x : Space), hwt R x * (F n x * F n x)) + 2 * b * (1 - a) * ∫ (x : Space), cw R x * (F n x * F n x) ≤ kp (F n) (F n) + b ^ 2 * ∫ (x : Space), F n x * F n x
  simpa only [kp_eq, hwt, cw, sq] using hardy_coulomb (p.test n) R a b
lemma gint {a : ℝ} (ha : 0 < a) (R : Space) : ∫ x, exp (-a*‖x-R‖^2) = π/a*√(π/a) := by
  rw [integral_sub_right_eq_self (fun x : Space => exp (-a*‖x‖^2)), GaussianFourier.integral_rexp_neg_mul_sq_norm ha]
  rw [show (Module.finrank ℝ Space : ℝ)/2 = 1+1/2 by simp; norm_num, rpow_add (by positivity), rpow_one, sqrt_eq_rpow]
lemma tlap (hf : Test f) : Test (lap f) := by unfold lap; fun_prop
lemma ip_lap (hf : Trial f) (hg : ∀ k, Trial (pd (unit k) g)) : ip f (lap g) = -kp f g := by
  simp only [ip, kp, lap, mul_sum]
  --> ⊢ ∫ (x : Space), ∑ i, f x * pd (unit i) (pd (unit i) g) x = -∫ (x : Space), ∑ k, pd (unit k) f x * pd (unit k) g x
  rw [integral_finsetSum, integral_finsetSum, ← sum_neg_distrib]
  --> ⊢ ∑ i, ∫ (a : Space), f a * pd (unit i) (pd (unit i) g) a = ∑ x, -∫ (a : Space), pd (unit x) f a * pd (unit x) g a
  · exact sum_congr rfl fun k _ => by_parts hf.tempered (hg k) _
  --> ⊢ ∀ i ∈ univ, Integrable (fun x => pd (unit i) f x * pd (unit i) g x) volume
  · exact fun k _ => by have := hg k; generalize pd (unit k) g = u at *; /-> k : Fin 3;  x✝ : k ∈ univ;  u : Space → ℝ;  this : Trial u  ⊢ Integrable (fun x => pd (unit k) f x * u x) volume -/ fun_prop
  --> ⊢ ∀ i ∈ univ, Integrable (fun x => f x * pd (unit i) (pd (unit i) g) x) volume
  · exact fun k _ => by have := hg k; generalize pd (unit k) g = u at *; /-> k : Fin 3;  x✝ : k ∈ univ;  u : Space → ℝ;  this : Trial u  ⊢ Integrable (fun x => f x * pd (unit k) u x) volume -/ fun_prop
lemma dsq (R : Space) : Differentiable ℝ fun x : Space => ‖x-R‖^2 := (differentiable_id.sub_const R).norm_sq ℝ
lemma pdg (a : ℝ) (R : Space) (k) : pd (unit k) (fun x => exp (-a*‖x-R‖^2)) = fun x => -2*a*(x k-R k)*exp (-a*‖x-R‖^2) := by
  ext x; rw [pd_exp ((dsq R _).const_mul _), pd_const_mul, pd_norm_sq]; /-> x : Space  ⊢ rexp (-a * ‖x - R‖ ^ 2) * (-a * (2 * (x.ofLp k - R.ofLp k))) = … -/ ring
lemma lapg (a : ℝ) (R x : Space) : lap (fun x => exp (-a*‖x-R‖^2)) x = (4*a^2*‖x-R‖^2-6*a)*exp (-a*‖x-R‖^2) := by
  have this (k) : pd (unit k) (fun x => -2*a*(x k-R k)*exp (-a*‖x-R‖^2)) x = (4*a^2*(x k-R k)^2-2*a)*exp (-a*‖x-R‖^2) := by
    rw [pd_mul (by fun_prop) ((dsq R _).const_mul _).exp, pdg, pd_const_mul, pd_sub (by fun_prop) (by fun_prop), pd_coord, pd_const]; simp; /-> ⊢ -(2 * a * rexp (-(a * ‖x - R‖ ^ 2))) + 2 * a * (x.ofLp k - R.ofLp k) * (2 * a * (x.ofLp k - R.ofLp k) * rexp (-(a * ‖x - R‖ ^ 2))) = … * rexp (-(a * ‖x - R‖ ^ 2)) -/ ring
  simp only [lap, pdg, this]; simp [Fin.sum_univ_three, nsq]; ring
lemma swp (hf : Test f) {K : ℝ → Fn} (hK : Continuous fun p : ℝ × Space => K p.1 p.2) {m : ℝ} (hm : 0 ≤ m) :
    ∫ x, f x*∫ t in (0:ℝ)..m, K t x = ∫ t in (0:ℝ)..m, ∫ x, f x*K t x := …  -- left out, as it's proved elsewhere
lemma grn (hf : Test f) (R : Space) : ∫ x, 1/‖x-R‖*lap f x = -(4*π)*f R := by
  have hl := tlap hf
  --> hl : Test (lap f)
  have fc := hf.smooth.continuous
  --> fc : Continuous f
  have e (m : ℝ) (hm : 0 < m) : ∫ x, softCoulomb m ‖x-R‖*lap f x = -4/√π*∫ x : Space, f (m⁻¹•x+R)*exp (-1*‖x-0‖^2) := by
    have e1 (t : ℝ) : ∫ x, lap f x*exp (-t^2*‖x-R‖^2) = ∫ x, f x*((4*(t^2)^2*‖x-R‖^2-6*t^2)*exp (-t^2*‖x-R‖^2)) ∨ t = 0 := by
      refine or_iff_not_imp_right.2 fun ht => ?_
      --> ht : ¬t = 0
      --> ⊢ ∫ (x : Space), lap f x * rexp (-t ^ 2 * ‖x - R‖ ^ 2) = ∫ (x : Space), f x * ((4 * (t ^ 2) ^ 2 * ‖x - R‖ ^ 2 - 6 * t ^ 2) * rexp (-t ^ 2 * ‖x - R‖ ^ 2))
      have p : 0 < t^2 := by positivity
      generalize t^2 = a at *
      --> a : ℝ;  p : 0 < a
      --> ⊢ ∫ (x : Space), lap f x * rexp (-a * ‖x - R‖ ^ 2) = ∫ (x : Space), f x * ((4 * a ^ 2 * ‖x - R‖ ^ 2 - 6 * a) * rexp (-a * ‖x - R‖ ^ 2))
      have T : Trial fun x : Space => exp (-a*‖x-R‖^2) := by fun_prop (disch := positivity)
      have A := ip_lap (g := f) T (fun k => Test.trial (by fun_prop))
      --> A : ip (fun x => rexp (-a * ‖x - R‖ ^ 2)) (lap f) = -kp (fun x => rexp (-a * ‖x - R‖ ^ 2)) f
      have B := ip_lap (g := fun x => exp (-a*‖x-R‖^2)) hf.trial (fun k => by rw [pdg]; /-> k : Fin 3  ⊢ Trial fun x => -2 * a * (x.ofLp k - R.ofLp k) * rexp (-a * ‖x - R‖ ^ 2) -/ fun_prop (disch := positivity))
      --> B : ip f (lap fun x => rexp (-a * ‖x - R‖ ^ 2)) = -kp f fun x => rexp (-a * ‖x - R‖ ^ 2)
      rw [bi.sy, bk.sy, ← B] at A; /-> A : (ip (lap f) fun x => rexp (-a * ‖x - R‖ ^ 2)) = ip f (lap fun x => rexp (-a * ‖x - R‖ ^ 2)) -/ simpa only [ip, lapg] using A
    have e2 (r : ℝ) : ∫ t in (0:ℝ)..m, (4*(t^2)^2*r-6*t^2)*exp (-t^2*r) = -2*m^3*exp (-m^2*r) := by
      rw [intervalIntegral.integral_eq_sub_of_hasDerivAt (f := fun t => -2*t^3*exp (-t^2*r))]
      --> ⊢ -2 * m ^ 3 * rexp (-m ^ 2 * r) - -2 * 0 ^ 3 * rexp (-0 ^ 2 * r) = -2 * m ^ 3 * rexp (-m ^ 2 * r)
      · simp
      --> ⊢ ∀ x ∈ Set.uIcc 0 m, HasDerivAt (fun t => -2 * t ^ 3 * rexp (-t ^ 2 * r)) ((4 * (x ^ 2) ^ 2 * r - 6 * x ^ 2) * rexp (-x ^ 2 * r)) x
      · intro t _
        --> t : ℝ;  a✝ : t ∈ Set.uIcc 0 m
        --> ⊢ HasDerivAt (fun t => -2 * t ^ 3 * rexp (-t ^ 2 * r)) ((4 * (t ^ 2) ^ 2 * r - 6 * t ^ 2) * rexp (-t ^ 2 * r)) t
        exact (((hasDerivAt_pow 3 t).const_mul (-2)).fun_mul ((hasDerivAt_pow 2 t).fun_neg.mul_const r).exp).congr_deriv (by simp; /-> ⊢ -(2 * (3 * t ^ 2) * rexp (-(t ^ 2 * r))) + 2 * t ^ 3 * (rexp (-(t ^ 2 * r)) * (2 * t * r)) = (4 * (t ^ 2) ^ 2 * r - 6 * t ^ 2) * rexp (-(t ^ 2 * r)) -/ ring)
      --> ⊢ IntervalIntegrable (fun t => (4 * (t ^ 2) ^ 2 * r - 6 * t ^ 2) * rexp (-t ^ 2 * r)) volume 0 m
      · exact Continuous.intervalIntegrable (by fun_prop) _ _
    calc _ = 2/√π*∫ x, lap f x*∫ t in (0:ℝ)..m, exp (-t^2*‖x-R‖^2) := by
          rw [← integral_const_mul]; congr 1; ext; unfold softCoulomb; /-> ⊢ (2 / √π * ∫ (t : ℝ) in 0..m, rexp (-t ^ 2 * ‖x✝ - R‖ ^ 2)) * lap f x✝ = 2 / √π * (lap f x✝ * ∫ (t : ℝ) in 0..m, rexp (-t ^ 2 * ‖x✝ - R‖ ^ 2)) -/ ring
      _ = 2/√π*∫ x, f x*(-2*m^3*exp (-m^2*‖x-R‖^2)) := by
          simp only [← e2]; rw [swp hl (by fun_prop) hm.le, swp hf (by fun_prop) hm.le]; congr 1
          --> ⊢ ∫ (t : ℝ) in 0..m, ∫ (x : Space), lap f x * rexp (-t ^ 2 * ‖x - R‖ ^ 2) = ∫ (t : ℝ) in 0..m, ∫ (x : Space), f x * ((4 * (t ^ 2) ^ 2 * ‖x - R‖ ^ 2 - 6 * t ^ 2) * rexp (-t ^ 2 * ‖x - R‖ ^ 2))
          refine intervalIntegral.integral_congr_ae ((volume.ae_ne 0).mono fun t ht _ => (e1 t).resolve_right ht)
      _ = _ := by
          have := Measure.integral_comp_inv_smul_of_nonneg volume (fun x : Space => f (x+R)*exp (-m^2*‖x‖^2)) hm.le
          --> this : ∫ (x : Space), f (m⁻¹ • x + R) * rexp (-m ^ 2 * ‖m⁻¹ • x‖ ^ 2) = m ^ Module.finrank ℝ Space • ∫ (x : Space), f (x + R) * rexp (-m ^ 2 * ‖x‖ ^ 2)
          have n (x : Space) : -m^2*‖m⁻¹•x‖^2 = -1*‖x-0‖^2 := by simp [norm_smul, mul_pow, hm.ne']
          simp only [n] at this
          --> this : ∫ (x : Space), f (m⁻¹ • x + R) * rexp (-1 * ‖x - 0‖ ^ 2) = …
          rw [this, ← integral_add_right_eq_self _ R]
          --> ⊢ 2 / √π * ∫ (x : Space), f (x + R) * (-2 * m ^ 3 * rexp (-m ^ 2 * ‖x + R - R‖ ^ 2)) ∂volume = -4 / √π * m ^ Module.finrank ℝ Space • ∫ (x : Space), f (x + R) * rexp (-m ^ 2 * ‖x‖ ^ 2)
          simp only [smul_eq_mul, ← integral_const_mul]; congr 1; ext; simp; /-> ⊢ -(2 / √π * (f (x✝ + R) * (2 * m ^ 3 * rexp (-(m ^ 2 * ‖x✝‖ ^ 2))))) = -4 / √π * (m ^ 3 * (f (x✝ + R) * rexp (-(m ^ 2 * ‖x✝‖ ^ 2)))) -/ ring
  have A : Tendsto (fun m => ∫ x, softCoulomb m ‖x-R‖*lap f x) atTop (𝓝 (∫ x, 1/‖x-R‖*lap f x)) := by
    have aw : ∀ᵐ x : Space, 0 < ‖x-R‖ := (volume.ae_ne R).mono fun x => norm_sub_pos_iff.2
    have W := wcw R
    --> W : Weight (cw R)
    refine tendsto_integral_filter_of_dominated_convergence (fun x => ‖cw R x*lap f x‖) (.of_forall fun m => ?_) ?_ (Integrable.norm (by fun_prop)) (aw.mono fun x hx => (tendsto_softCoulomb hx).mul_const _)
    --> m : ℝ  ⊢ AEStronglyMeasurable (fun x => softCoulomb m ‖x - R‖ * lap f x) volume
    · exact ((continuous_softCoulomb continuous_const (by fun_prop)).mul hl.smooth.continuous).aestronglyMeasurable
    --> ⊢ ∀ᶠ (n : ℝ) in atTop, ∀ᵐ (a : Space), ‖softCoulomb n ‖a - R‖ * lap f a‖ ≤ ‖cw R a * lap f a‖
    · filter_upwards [eventually_ge_atTop 0] with m hm
      --> m : ℝ;  hm : 0 ≤ m  ⊢ ∀ᵐ (a : Space), ‖softCoulomb m ‖a - R‖ * lap f a‖ ≤ ‖cw R a * lap f a‖
      filter_upwards [aw] with x hx
      --> x : Space;  hx : 0 < ‖x - R‖  ⊢ ‖softCoulomb m ‖x - R‖ * lap f x‖ ≤ ‖cw R x * lap f x‖
      simp only [norm_mul]; gcongr
      --> ⊢ ‖softCoulomb m ‖x - R‖‖ ≤ ‖cw R x‖
      exact abs_le_abs_of_nonneg (softCoulomb_nonneg hm _) (softCoulomb_le _ hx)
  obtain ⟨C, hC⟩ := hf.compact.exists_bound_of_continuous fc
  --> C : ℝ;  hC : ∀ (x : Space), ‖f x‖ ≤ C
  have B : Tendsto (fun m : ℝ => ∫ x : Space, f (m⁻¹•x+R)*exp (-1*‖x-0‖^2)) atTop (𝓝 (∫ x : Space, f R*exp (-1*‖x-0‖^2))) := by
    refine tendsto_integral_filter_of_dominated_convergence (fun x => C*exp (-1*‖x-0‖^2)) (.of_forall fun m => Continuous.aestronglyMeasurable (by fun_prop)) (.of_forall fun m => .of_forall fun x => ?_) (by fun_prop (disch := positivity)) (.of_forall fun x => ?_)
    --> m : ℝ;  x : Space  ⊢ ‖f (m⁻¹ • x + R) * rexp (-1 * ‖x - 0‖ ^ 2)‖ ≤ C * rexp (-1 * ‖x - 0‖ ^ 2)
    · rw [norm_mul, norm_of_nonneg (exp_pos _).le]; gcongr; /-> ⊢ ‖f (m⁻¹ • x + R)‖ ≤ C -/ exact hC _
    --> x : Space
    --> ⊢ Tendsto (fun n => f (n⁻¹ • x + R) * rexp (-1 * ‖x - 0‖ ^ 2)) atTop (𝓝 (f R * rexp (-1 * ‖x - 0‖ ^ 2)))
    · refine ((fc.tendsto R).comp ?_).mul_const _
      --> ⊢ Tendsto (fun n => n⁻¹ • x + R) atTop (𝓝 R)
      simpa using ((tendsto_inv_atTop_zero (𝕜 := ℝ)).smul_const x).add_const R
  rw [tendsto_nhds_unique (A.congr' ((eventually_gt_atTop 0).mono e)) (B.const_mul _), integral_const_mul, gint one_pos]
  --> ⊢ -4 / √π * (f R * (π / 1 * √(π / 1))) = -(4 * π) * f R
  simp only [div_one]; /-> ⊢ -4 / √π * (f R * (π * √π)) = -(4 * π) * f R -/ field_simp
lemma dual (hf : Nice f) (hg : Nice g) : 2*ip f g ≤ kp f f+1/(4*π)*dp g g := by
  obtain ⟨F, p⟩ := hf.t.exists_approximates
  --> F : ℕ → Space → ℝ;  p : Approximates F f
  refine le_of_tendsto_of_tendsto' ((p.value.mul hg.t.rapid.converges).integral.const_mul 2) ((tkp p p).add_const _) fun n => ?_
  --> n : ℕ  ⊢ 2 * ∫ (x : Space), F n x * g x ≤ kp (F n) (F n) + 1 / (4 * π) * dp g g
  have t := p.test n
  --> t : Test (F n)
  generalize F n = u at t
  --> u : Space → ℝ;  t : Test u  ⊢ 2 * ∫ (x : Space), u x * g x ≤ kp u u + 1 / (4 * π) * dp g g
  have l := nice_test (tlap t)
  --> l : Nice (lap u)
  have e {v} (hv : Nice v) : dp v (lap u) = -(4*π)*ip u v := by
    simp only [dp_eq' hv l, grn t]; rw [ip, ← integral_const_mul]; congr 1; ext; /-> x✝ : Space  ⊢ v x✝ * (-(4 * π) * u x✝) = -(4 * π) * (u x✝ * v x✝) -/ ring
  have N := hg.l2 l 1 (1/1)
  --> N : Nice (l2 1 (1 / 1) g (lap u))
  have := coulomb_self_nonneg N.t.integrable (dint N.t.rapid N.t.rapid)
  --> this : 0 ≤ ∫ (x : Space) (y : Space), l2 1 (1 / 1) g (lap u) x * l2 1 (1 / 1) g (lap u) y / ‖x - y‖
  rw [← dp_eq N N, bd.q hg l, e hg, e l, ip_lap t.trial (fun k => Test.trial (by fun_prop))] at this
  --> this : 0 ≤ 1 ^ 2 * dp g g + 2 * 1 * (1 / 1) * (-(4 * π) * ip u g) + (1 / 1) ^ 2 * (-(4 * π) * -kp u u)
  change 2*ip u g ≤ _
  --> ⊢ 2 * ip u g ≤ kp u u + 1 / (4 * π) * dp g g
  field_simp; /-> ⊢ 2 * ip u g * 4 * π ≤ kp u u * 4 * π + dp g g -/ linarith
lemma dual2 (hf : Nice f) (hh : Nice h) (hg : Nice g) {c : ℝ} (hc : 0 < c) :
    2*ip f g ≤ c*kp f f+2*kp f h+(kp h h-2*ip h g+1/(4*π)*dp g g)/c := by
  have := dual (hf.l2 hh c 1) hg
  --> this : 2 * ip (l2 c 1 f h) g ≤ kp (l2 c 1 f h) (l2 c 1 f h) + 1 / (4 * π) * dp g g
  rw [bk.q hf hh, bi.l hf hh hg] at this
  --> this : 2 * (c * ip f g + 1 * ip h g) ≤ c ^ 2 * kp f f + 2 * c * 1 * kp f h + 1 ^ 2 * kp h h + 1 / (4 * π) * dp g g
  rw [← sub_le_iff_le_add', le_div_iff₀ hc]; /-> ⊢ (2 * ip f g - (c * kp f f + 2 * kp f h)) * c ≤ kp h h - 2 * ip h g + 1 / (4 * π) * dp g g -/ linarith
lemma tri (n) (F : ℕ → ℕ → ℝ) (h : ∀ i j, F i j = F j i) :
    ∑ i ∈ range n, ∑ j ∈ range n, F i j = ∑ i ∈ range n, ∑ j ∈ range (i+1), (if j < i then 2 else 1)*F i j := by
  induction n with
  | zero => simp
  | succ n ih =>
    conv_rhs => rw [sum_range_succ, ← ih, sum_range_succ, sum_congr rfl (g := fun j => 2*F n j) (f := fun j => (if j < n then 2 else 1)*F n j) (fun j hj => by rw [if_pos (mem_range.1 hj)])]
    simp [sum_range_succ, sum_add_distrib, ← mul_sum, h _ n]; ring
lemma cover (p : ℕ → ℝ) (n) {r} (h : p 0 ≤ r) : p n ≤ r ∨ ∃ i ∈ range n, p i ≤ r ∧ r ≤ p (i+1) := by
  induction n with
  --> ⊢ p 0 ≤ r ∨ ∃ i ∈ range 0, p i ≤ r ∧ r ≤ p (i + 1)
  | zero => exact .inl h
  | succ n ih =>
    --> ih : p n ≤ r ∨ ∃ i ∈ range n, p i ≤ r ∧ r ≤ p (i + 1)
    --> ⊢ p (n + 1) ≤ r ∨ ∃ i ∈ range (n + 1), p i ≤ r ∧ r ≤ p (i + 1)
    rcases ih with a | ⟨i, a, b⟩
    --> a : p n ≤ r
    · exact (le_total _ _).imp_right fun b => ⟨n, by simp, a, b⟩
    --> i : ℕ;  a : i ∈ range n;  b : p i ≤ r ∧ r ≤ p (i + 1)
    · exact .inr ⟨i, by simp at *; omega, b⟩
end MM
end
end

-- Module Ga
section
noncomputable section
namespace MM
open QM Real Finset Filter Topology Numerics
notation "Vc" => ℕ → ℝ
variable {P Q : Vc}
lemma rg_ {n} {p : ℕ → Prop} (h : ∀ i < n, p i) : ∀ i ∈ range n, p i := fun i k => h i (mem_range.1 k)
def ctr (P : Vc) : Space := !₂[P 2,P 3,P 4]
def ga (P : Vc) : Fn := fun x => P 0*exp (-P 1*‖x-ctr P‖^2)
abbrev ap {α : Type} (F : ℝ → ℝ → ℝ → ℝ → ℝ → α) (P : Vc) := F (P 0) (P 1) (P 2) (P 3) (P 4)
def MS (P Q : Vc) (s : ℝ) : Vc := ap (ap ms P) Q s
def CV (P Q : Vc) : Vc := ap (ap cv P) Q
def OV (P Q : Vc) := ap (ap ov P) Q
def KI (P Q : Vc) := ap (ap ki P) Q
def CO (P Q : Vc) := ap (ap co (ap cl P)) (ap cl Q)
def ma (P : Vc) := P 0*cub (π/P 1)
lemma nd (x y : Space) : ‖x-y‖^2 = sqr (x 0-y 0)+sqr (x 1-y 1)+sqr (x 2-y 2) := by rw [nsq]; /-> ⊢ (x - y).ofLp 0 ^ 2 + (x - y).ofLp 1 ^ 2 + (x - y).ofLp 2 ^ 2 = … -/ simp [sqr, sq]
lemma ng (h : 0 < P 1) : Nice (ga P) := by
  unfold ga; /-> ⊢ Nice fun x => P 0 * rexp (-P 1 * ‖x - ctr P‖ ^ 2) -/ exact ⟨by fun_prop (disch := positivity), ((dsq _).const_mul _).exp.const_mul _⟩
lemma msp (h : 0 < P 1) (k : 0 ≤ Q 1) (s) : 0 < MS P Q s 1 := by
  change 0 < P 1+Q 1*s*s; nlinarith [mul_nonneg k (sq_nonneg s)]
lemma gms (h : 0 < P 1) (k : 0 ≤ Q 1) (s : ℝ) (x) : ga (MS P Q s) x = ga P x*ga Q (s•x) := by
  have : 0 < P 1+Q 1*s^2 := by positivity
  simp only [ga, nd]; simp [MS, ap, ms, ctr, sqr]
  rw [mul_mul_mul_comm, mul_assoc (P 0*Q 0), ← exp_add, ← exp_add]; congr 2; field_simp; ring
lemma gm1 (h : 0 < P 1) (k : 0 ≤ Q 1) (x) : ga (MS P Q 1) x = ga P x*ga Q x := by simpa using gms h k 1 x
lemma hma (h : 0 < P 1) : HI (ga P) (ma P) := ⟨(ng h).t.integrable, by simp only [ga]; rw [integral_const_mul, gint h]; /-> ⊢ P 0 * (π / P 1 * √(π / P 1)) = ma P -/ rfl⟩
lemma mao : ma (MS P Q 1) = OV P Q := by simp [ma, MS, ms, OV, ov, ap, PI]; /-> ⊢ P 0 * Q 0 * rexp (-(P 1 * Q 1 / (P 1 + Q 1) * (sqr (P 2 - Q 2) + sqr (P 3 - Q 3) + sqr (P 4 - Q 4)))) * cub (π / (P 1 + Q 1)) = P 0 * Q 0 * cub (π / (P 1 + Q 1)) * rexp (-(P 1 * Q 1 / (P 1 + Q 1) * (sqr (P 2 - Q 2) + sqr (P 3 - Q 3) + sqr (P 4 - Q 4)))) -/ ring
lemma hov (h : 0 < P 1) (k : 0 < Q 1) : HI (fun x => ga P x*ga Q x) (OV P Q) := (hma (msp h k.le 1)).cg (gm1 h k.le) mao
lemma iov (h : 0 < P 1) (k : 0 < Q 1) : ip (ga P) (ga Q) = OV P Q := (hov h k).2
lemma pdga (k x) : pd (unit k) (ga P) x = -2*P 1*(x k-ctr P k)*ga P x := by
  unfold ga; rw [pd_const_mul, pdg]; /-> ⊢ P 0 * (fun x => … * rexp (-P 1 * ‖x - ctr P‖ ^ 2)) x = -2 * P 1 * (x.ofLp k - (ctr P).ofLp k) * (P 0 * rexp (-P 1 * ‖x - ctr P‖ ^ 2)) -/ ring
lemma mom (h : 0 < P 1) (k) (s d t e : ℝ) : HI (fun x => (s*x k-d)*(t*x k-e)*ga P x) (ma P*((s*ctr P k-d)*(t*ctr P k-e)+s*t/(2*P 1))) := by
  have T := (ng h).t
  --> T : Trial (ga P)
  have A (a b : ℝ) : HI (fun x => (a*x k+b)*pd (unit k) (ga P) x) (-(a*ma P)) := by
    refine ⟨by fun_prop, ?_⟩
    --> ⊢ ∫ (x : Space), (fun x => (a * x.ofLp k + b) * pd (unit k) (ga P) x) x = -(a * ma P)
    rw [by_parts (by fun_prop) T]
    --> ⊢ -∫ (x : Space), pd (unit k) (fun x => a * x.ofLp k + b) x * ga P x = -(a * ma P)
    simp (disch := fun_prop) only [pd_add, pd_const_mul, pd_coord, pd_const]
    --> ⊢ -∫ (x : Space), ((a * if True then 1 else 0) + 0) * ga P x = -(a * ma P)
    simp [integral_const_mul, (hma h).2]
  refine (((A (s*t) (s*t*ctr P k-s*e-t*d)).sm (-1/(2*P 1))).add ((hma h).sm ((s*ctr P k-d)*(t*ctr P k-e)))).cg (fun x => ?_) (by ring)
  --> x : Space
  --> ⊢ -1 / (2 * P 1) * ((s * t * x.ofLp k + (s * t * (ctr P).ofLp k - s * e - t * d)) * pd (unit k) (ga P) x) + … * ga P x = (s * x.ofLp k - d) * (t * x.ofLp k - e) * ga P x
  rw [pdga]; field_simp; /-> ⊢ ga P x * ((s * t * x.ofLp k + (s * (t * (ctr P).ofLp k - e) - t * d)) * (x.ofLp k - (ctr P).ofLp k) + (t * (ctr P).ofLp k - e) * (s * (ctr P).ofLp k - d)) = ga P x * (s * x.ofLp k - d) * (t * x.ofLp k - e) -/ ring
lemma iki (h : 0 < P 1) (k : 0 < Q 1) : kp (ga P) (ga Q) = KI P Q := by
  refine (((HI.sum (s := univ) fun i _ => mom (msp h k.le 1) i 1 (ctr P i) 1 (ctr Q i)).sm (4*P 1*Q 1)).cg (fun x => ?_) ?_).2
  --> x : Space
  --> ⊢ 4 * P 1 * Q 1 * ∑ i, (1 * x.ofLp i - (ctr P).ofLp i) * (1 * x.ofLp i - (ctr Q).ofLp i) * ga (MS P Q 1) x = ∑ k, pd (unit k) (ga P) x * pd (unit k) (ga Q) x
  · simp only [Fin.sum_univ_three, pdga, gm1 h k.le]; ring
  --> ⊢ 4 * P 1 * Q 1 * ∑ i, ma (MS P Q 1) * ((1 * (ctr (MS P Q 1)).ofLp i - (ctr P).ofLp i) * (1 * (ctr (MS P Q 1)).ofLp i - (ctr Q).ofLp i) + 1 * 1 / (2 * MS P Q 1 1)) = KI P Q
  · simp only [mao]; simp [Fin.sum_univ_three, KI, ki, OV, ap, ctr, MS, ms, sqr]; field_simp; ring
lemma scb {w : ℝ} (h : 0 < w) (d) : sc w d = 2/√π/√w*boys 0 (d/w) := by
  simp only [sc]; split_ifs with c
  --> c : d / w < 1e-18  ⊢ c2p / √w * boys 0 (d / w) = 2 / √π / √w * boys 0 (d / w)
  · rfl
  --> c : ¬d / w < 1e-18  ⊢ erf √(d / w) / √d = 2 / √π / √w * boys 0 (d / w)
  have p : 0 < d := (div_pos_iff_of_pos_right h).1 (lt_of_lt_of_le (by norm_num) (not_lt.1 c))
  have := softCoulomb_eq_erf (r := √d) (√w)⁻¹ (by positivity)
  --> this : softCoulomb (√w)⁻¹ √d = erf ((√w)⁻¹ * √d) / √d
  rw [sqrt_div p.le, div_eq_inv_mul √d, ← this, softCoulomb_eq_boys, inv_pow, sq_sqrt h.le, sq_sqrt p.le, inv_mul_eq_div]; /-> ⊢ 2 * (√w)⁻¹ / √π * boys 0 (d / w) = 2 / √π / √w * boys 0 (d / w) -/ ring
lemma gher (x) : ga P x = P 0*hermiteGauss (P 1) 0 (ctr P-x) := by rw [hermiteGauss_zero, norm_sub_rev]; /-> ⊢ ga P x = P 0 * rexp (-P 1 * ‖x - ctr P‖ ^ 2) -/ rfl
lemma hc0 (p X) : hermiteCoulomb 0 p 0 X = boys 0 (p*‖X‖^2) := by
  rw [show (0 : Fin 3 → ℕ) = ![0,0,0] by decide, hermiteCoulomb_zero, nsq]; simp
lemma pot (h : 0 < P 1) (R) : ∫ x, 1/‖x-R‖*ga P x = ma P*sc (1/P 1) (‖ctr P-R‖^2) := by
  simp only [gher, mul_left_comm _ (P 0)]
  --> ⊢ ∫ (x : Space), P 0 * (1 / ‖x - R‖ * hermiteGauss (P 1) 0 (ctr P - x)) = ma P * sc (1 / P 1) (‖ctr P - R‖ ^ 2)
  rw [integral_const_mul, hermiteGauss_coulomb h, hc0, scb (by positivity), ma, cub, sqrt_div pi_pos.le]
  --> ⊢ P 0 * (2 * π / P 1 * boys 0 (P 1 * ‖ctr P - R‖ ^ 2)) = P 0 * (π / P 1 * (√π / √(P 1))) * (2 / √π / √(1 / P 1) * boys 0 (‖ctr P - R‖ ^ 2 / (1 / P 1)))
  simp only [one_div, sqrt_inv, div_inv_eq_mul, mul_comm _ (P 1)]; /-> ⊢ … = P 0 * (π / P 1 * (√π / √(P 1))) * (2 / √π * √(P 1) * boys 0 (P 1 * ‖ctr P - R‖ ^ 2)) -/ field_simp
lemma sof1 (h : 0 < P 1) {w} (k : 0 < w) (R) : HI (fun x => ga P x*sc w (‖x-R‖^2)) (ma P*sc (w+1/P 1) (‖ctr P-R‖^2)) := by
  have e (r) : sc w (r^2) = softCoulomb (√w)⁻¹ r := by
    rw [scb k, softCoulomb_eq_boys, inv_pow, sq_sqrt k.le, inv_mul_eq_div]; /-> ⊢ 2 / √π / √w * boys 0 (r ^ 2 / w) = 2 * (√w)⁻¹ / √π * boys 0 (r ^ 2 / w) -/ ring
  simp only [e]; constructor
  --> ⊢ Integrable (fun x => ga P x * softCoulomb (√w)⁻¹ ‖x - R‖) volume
  · simpa only [mul_comm] using ((ng h).t.rapid.slow_mul (slow_softCoulomb (√w)⁻¹ (r := fun x => ‖x-R‖) (by fun_prop))).integrable
  --> ⊢ ∫ (x : Space), (fun x => ga P x * softCoulomb (√w)⁻¹ ‖x - R‖) x = ma P * sc (w + 1 / P 1) (‖ctr P - R‖ ^ 2)
  simp only [gher, mul_assoc, mul_comm (hermiteGauss _ _ _)]
  --> ⊢ ∫ (x : Space), P 0 * (softCoulomb (√w)⁻¹ ‖x - R‖ * hermiteGauss (P 1) 0 (ctr P - x)) = …
  rw [integral_const_mul, hermiteGauss_softCoulomb h (by positivity), hc0, scb (by positivity), ma, cub, sqrt_div pi_pos.le, inv_pow, sq_sqrt k.le]
  --> ⊢ P 0 * (2 * π / P 1 * ((√w)⁻¹ / √(P 1 + w⁻¹)) * boys 0 (P 1 * w⁻¹ / (P 1 + w⁻¹) * ‖ctr P - R‖ ^ 2)) = P 0 * (π / P 1 * (√π / √(P 1))) * (2 / √π / √(w + 1 / P 1) * boys 0 (‖ctr P - R‖ ^ 2 / (w + 1 / P 1)))
  have p : 0 < w+1/P 1 := by positivity
  rw [show P 1+w⁻¹ = P 1*(w+1/P 1)/w by field_simp]
  --> ⊢ P 0 * (2 * π / P 1 * ((√w)⁻¹ / √(P 1 * (w + 1 / P 1) / w)) * boys 0 (P 1 * w⁻¹ / (P 1 * (w + 1 / P 1) / w) * ‖ctr P - R‖ ^ 2)) = …
  generalize w+1/P 1 = u at *
  --> u : ℝ;  p : 0 < u
  --> ⊢ P 0 * (2 * π / P 1 * ((√w)⁻¹ / √(P 1 * u / w)) * boys 0 (P 1 * w⁻¹ / (P 1 * u / w) * ‖ctr P - R‖ ^ 2)) = P 0 * (π / P 1 * (√π / √(P 1))) * (2 / √π / √u * boys 0 (‖ctr P - R‖ ^ 2 / u))
  rw [sqrt_div (by positivity), sqrt_mul h.le]; /-> ⊢ P 0 * (2 * π / P 1 * ((√w)⁻¹ / (√(P 1) * √u / √w)) * …) = … -/ field_simp
lemma sof (h : 0 < P 1) {w} (k : 0 < w) (s : ℝ) (R : Space) : HI (fun x => ga P x*sc w (‖s•x-R‖^2)) (ap sm P w s (R 0) (R 1) (R 2)) := by
  rw [show ap sm P w s (R 0) (R 1) (R 2) = ma P*sc (w+s*s/P 1) (‖s•ctr P-R‖^2) by rw [nd]; /-> ⊢ … = ma P * sc (w + s * s / P 1) (sqr ((s • ctr P).ofLp 0 - R.ofLp 0) + sqr ((s • ctr P).ofLp 1 - R.ofLp 1) + sqr ((s • ctr P).ofLp 2 - R.ofLp 2)) -/ rfl]
  --> ⊢ HI (fun x => ga P x * sc w (‖s • x - R‖ ^ 2)) (ma P * sc (w + s * s / P 1) (‖s • ctr P - R‖ ^ 2))
  rcases eq_or_ne s 0 with rfl | hs
  --> ⊢ HI (fun x => ga P x * sc w (‖0 • x - R‖ ^ 2)) (ma P * sc (w + 0 * 0 / P 1) (‖0 • ctr P - R‖ ^ 2))
  · exact ((hma h).sm (sc w (‖R‖^2))).cg (by simp [mul_comm]) (by simp [mul_comm])
  --> hs : s ≠ 0
  have e {w} (k : 0 < w) (x : Space) : sc w (‖s•x-R‖^2) = 1/√(s^2)*sc (w/s^2) (‖x-s⁻¹•R‖^2) := by
    rw [show s•x-R = s•(x-s⁻¹•R) by simp [smul_sub, hs], norm_smul, mul_pow, norm_eq_abs, sq_abs, scb k, scb (by positivity), sqrt_div k.le]; /-> ⊢ 2 / √π / √w * boys 0 (s ^ 2 * ‖x - s⁻¹ • R‖ ^ 2 / w) = 1 / √(s ^ 2) * (2 / √π / (√w / √(s ^ 2)) * boys 0 (‖x - s⁻¹ • R‖ ^ 2 / (w / s ^ 2))) -/ field_simp
  refine ((sof1 h (w := w/s^2) (by positivity) (s⁻¹•R)).sm (1/√(s^2))).cg (fun x => by rw [e k]; ring) ?_
  --> ⊢ 1 / √(s ^ 2) * (ma P * sc (w / s ^ 2 + 1 / P 1) (‖ctr P - s⁻¹ • R‖ ^ 2)) = ma P * …
  rw [← sq, e (w := w+s^2/P 1) (by positivity), show (w+s^2/P 1)/s^2 = w/s^2+1/P 1 by field_simp]; /-> ⊢ … = ma P * (1 / √(s ^ 2) * sc (w / s ^ 2 + 1 / P 1) (‖ctr P - s⁻¹ • R‖ ^ 2)) -/ ring
lemma COe : CO P Q = ma P*ma Q*sc (1/P 1+1/Q 1) (‖ctr P-ctr Q‖^2) := by rw [nd]; /-> ⊢ CO P Q = ma P * ma Q * sc (1 / P 1 + 1 / Q 1) (sqr ((ctr P).ofLp 0 - (ctr Q).ofLp 0) + sqr ((ctr P).ofLp 1 - (ctr Q).ofLp 1) + sqr ((ctr P).ofLp 2 - (ctr Q).ofLp 2)) -/ rfl
lemma ico (h : 0 < P 1) (k : 0 < Q 1) : dp (ga P) (ga Q) = CO P Q := by
  rw [dp_eq' (ng h) (ng k)]
  --> ⊢ ∫ (x : Space), ga P x * ∫ (y : Space), 1 / ‖y - x‖ * ga Q y = CO P Q
  refine (((sof1 h (w := 1/Q 1) (by positivity) (ctr Q)).sm (ma Q)).cg (fun x => ?_) ?_).2
  --> x : Space
  --> ⊢ ma Q * (ga P x * sc (1 / Q 1) (‖x - ctr Q‖ ^ 2)) = ga P x * ∫ (y : Space), 1 / ‖y - x‖ * ga Q y
  · rw [pot k, norm_sub_rev]; /-> ⊢ ma Q * (ga P x * sc (1 / Q 1) (‖ctr Q - x‖ ^ 2)) = ga P x * (ma Q * sc (1 / Q 1) (‖ctr Q - x‖ ^ 2)) -/ ring
  --> ⊢ ma Q * (ma P * sc (1 / Q 1 + 1 / P 1) (‖ctr P - ctr Q‖ ^ 2)) = CO P Q
  · rw [COe, add_comm]; /-> ⊢ ma Q * (ma P * sc (1 / P 1 + 1 / Q 1) (‖ctr P - ctr Q‖ ^ 2)) = ma P * ma Q * sc (1 / P 1 + 1 / Q 1) (‖ctr P - ctr Q‖ ^ 2) -/ ring
lemma nucl : nuclei = (List.range 6).map fun i => (nuc i 0, ctr (nuc i)) := by
  simp [nuclei, List.range_succ, nuc, ctr] <;> norm_num
lemma ennE : nuclearRepulsion nuclei = enn := by
  have e (P Q : Vc) : √(sqr (P 2-Q 2)+sqr (P 3-Q 3)+sqr (P 4-Q 4)) = ‖ctr P-ctr Q‖ := by
    rw [← sqrt_sq (norm_nonneg _), nd]; /-> ⊢ … = √(sqr ((ctr P).ofLp 0 - (ctr Q).ofLp 0) + sqr ((ctr P).ofLp 1 - (ctr Q).ofLp 1) + sqr ((ctr P).ofLp 2 - (ctr Q).ofLp 2)) -/ rfl
  simp [nucl, enn, e, List.range_succ, sum_range_succ, nuclearRepulsion]; ring
def Vn : Fn := fun x => ∑ a ∈ range 6, nuc a 0*cw (ctr (nuc a)) x
lemma wVn : Weight Vn := by have := wcw; unfold Vn; /-> this : ∀ (R : Space), Weight (cw R)  ⊢ Weight fun x => ∑ a ∈ range 6, nuc a 0 * cw (ctr (nuc a)) x -/ fun_prop
lemma VnE (x : Space) : (nuclei.map fun n => n.1/‖x-n.2‖).sum = Vn x := by
  simp [nucl, Vn, cw, List.range_succ, sum_range_succ]; /-> ⊢ nuc 0 0 / ‖x - ctr (nuc 0)‖ + (nuc 1 0 / ‖x - ctr (nuc 1)‖ + (nuc 2 0 / ‖x - ctr (nuc 2)‖ + (nuc 3 0 / ‖x - ctr (nuc 3)‖ + (nuc 4 0 / ‖x - ctr (nuc 4)‖ + nuc 5 0 / ‖x - ctr (nuc 5)‖)))) = nuc 0 0 * ‖x - ctr (nuc 0)‖⁻¹ + nuc 1 0 * ‖x - ctr (nuc 1)‖⁻¹ + nuc 2 0 * ‖x - ctr (nuc 2)‖⁻¹ + nuc 3 0 * ‖x - ctr (nuc 3)‖⁻¹ + nuc 4 0 * ‖x - ctr (nuc 4)‖⁻¹ + nuc 5 0 * ‖x - ctr (nuc 5)‖⁻¹ -/ ring
def rho {n} (w : Fin n → ℝ) (φ : Fin n → Fn) := lc univ (fun i x => φ i x*φ i x) w
lemma mulE {n} (w : Fin n → ℝ) {φ : Fin n → Fn} (h : ∀ i, Nice (φ i)) : muller nuclei w φ =
    enn+∑ i, w i*kp (φ i) (φ i)-2*∑ i, w i*wp Vn (φ i) (φ i)+2*dp (rho w φ) (rho w φ)
    -∑ i, ∑ j, √(w i*w j)*dp (fun x => φ i x*φ j x) (fun x => φ i x*φ j x) := by
  have N : Nice (rho w φ) := .lc (fun i _ => (h i).mul (h i)) _
  have e {f} (h : Nice f) : selfRepulsion f = dp f f/2 := by rw [dp_eq h h]; /-> ⊢ selfRepulsion f = (∫ (x : Space) (y : Space), f x * f y / ‖x - y‖) / 2 -/ rfl
  have r (x) : ∑ i, w i*φ i x^2 = rho w φ x := by simp only [sq]; /-> ⊢ ∑ x_1, w x_1 * (φ x_1 x * φ x_1 x) = rho w φ x -/ rfl
  have g (f) : gradientEnergy f = kp f f/2 := by simp only [gradientEnergy, ← sum_div, integral_div, sq]; /-> ⊢ (∫ (a : Space), ∑ i, (fderiv ℝ f a) (EuclideanSpace.single i 1) * (fderiv ℝ f a) (EuclideanSpace.single i 1)) / 2 = kp f f / 2 -/ rfl
  have v : ∫ x, Vn x*(2*rho w φ x) = 2*∑ i, w i*wp Vn (φ i) (φ i) :=
    (((HI.sum fun i _ => (hw_ wVn (h i) (h i)).sm (w i)).sm 2).cg (fun x => by simp only [rho, lc, mul_sum]; exact sum_congr rfl fun _ _ => by ring) rfl).2
  simp only [muller, hartree, electrostatic, r, VnE, ennE, v, e (N.sm 2), Pi.mul_def, e ((h _).mul (h _)), g, bd.sm, bd.sr, ← mul_div_assoc, ← sum_div]; /-> ⊢ (2 * ∑ i, w i * kp (φ i) (φ i)) / 2 + (enn + 2 * (2 * dp (rho w φ) (rho w φ)) / 2 - 2 * ∑ i, w i * wp Vn (φ i) (φ i)) - (2 * ∑ i, ∑ i_1, √(w i * w i_1) * dp (fun i_2 => φ i i_2 * φ i_1 i_2) fun i_2 => φ i i_2 * φ i_1 i_2) / 2 = … -/ ring
end MM
end
end

-- Module Up
def Up.Facts : Prop :=
  (((0 : ℝ) < Numerics.«uws») ∧ (∀ «i» : ℕ, «i» < Numerics.«un» → (((0 : ℝ) < (Numerics.«uB» «i» (1 : ℕ))) ∧ (((0 : ℝ) ≤ (Numerics.«uw» «i»)) ∧ (((Numerics.«uw» «i») ≤ (1 : ℝ)) ∧ ((0 : ℝ) < (Numerics.«ud» «i»))))))) ∧
  True
section
noncomputable section
namespace MM
open QM Real Finset Filter Topology Numerics
def gs (n : ℕ) (S : ℕ → Vc) (i j : ℕ) : ℝ := (if j = i then 1 else 0)-∑ k : Fin i,
  (∑ l ∈ range n, gs n S k l*S l i)/(∑ l ∈ range n, gs n S k l*S l k)*gs n S k j
def gp (n S k i) := ∑ l ∈ range n, gs n S k l*S l i
lemma gsE (n S i j) : gs n S i j = (if j = i then 1 else 0)-∑ k ∈ range i, gp n S k i/gp n S k k*gs n S k j := by
  rw [gs, sum_range]; /-> ⊢ (if j = i then 1 else 0) - ∑ k, ((∑ l ∈ range n, gs n S (↑k) l * S l i) / ∑ l ∈ range n, gs n S (↑k) l * S l ↑k) * gs n S (↑k) j = (if j = i then 1 else 0) - ∑ i_1, gp n S (↑i_1) i / gp n S ↑i_1 ↑i_1 * gs n S (↑i_1) j -/ rfl
lemma gs0 (n S i j) (h : i < j) : gs n S i j = 0 := by
  induction i using Nat.strong_induction_on with | _ i ih =>
  --> ih : ∀ m < i, m < j → gs n S m j = 0
  rw [gsE, if_neg h.ne', sum_eq_zero, sub_zero]
  --> ⊢ ∀ x ∈ range i, gp n S x i / gp n S x x * gs n S x j = 0
  intro k hk; rw [mem_range] at hk; /-> k : ℕ;  hk : k < i  ⊢ gp n S k i / gp n S k k * gs n S k j = 0 -/ rw [ih k hk (by omega), mul_zero]
lemma uUE (i j) : uU i j = gs un uS2 i j := by
  induction i using Nat.strong_induction_on generalizing j with | _ i ih =>
  --> ih : ∀ m < i, ∀ (j : ℕ), uU m j = gs un uS2 m j
  rw [uU, gsE]; congr 1; refine sum_congr rfl fun k hk => ?_
  --> k : ℕ;  hk : k ∈ range i
  --> ⊢ (if j ≤ k then ((∑ l ∈ range un, uU k l * uS2 l i) / ∑ l ∈ range un, uU k l * uS2 l k) * uU k j else 0) = gp un uS2 k i / gp un uS2 k k * gs un uS2 k j
  simp only [ih k (mem_range.1 hk)]; split_ifs with c
  --> c : j ≤ k
  --> ⊢ ((∑ x ∈ range un, gs un uS2 k x * uS2 x i) / ∑ x ∈ range un, gs un uS2 k x * uS2 x k) * gs un uS2 k j = …
  · rfl
  --> c : ¬j ≤ k  ⊢ 0 = gp un uS2 k i / gp un uS2 k k * gs un uS2 k j
  · rw [gs0 _ _ _ _ (not_le.1 c), mul_zero]
def gram (u : ℕ → Fn) (i j) := ip (u i) (u j)
lemma gso {n} {u : ℕ → Fn} (hu : ∀ i ∈ range n, Nice (u i)) : ∀ i < n, ∀ j ≤ i,
    ip (lc (range n) u (gs n (gram u) j)) (lc (range n) u (gs n (gram u) i)) = if j = i then gp n (gram u) i i else 0 := by
  set v := fun i => lc (range n) u (gs n (gram u) i) with hv
  have nv (i) : Nice (v i) := .lc hu _
  have e (i) (hi : i < n) (j) : ip (v j) (v i) = gp n (gram u) j i-∑ k ∈ range i, gp n (gram u) k i/gp n (gram u) k k*ip (v j) (v k) := by
    have : v i = l2 1 (-1) (u i) (lc (range i) v fun k => gp n (gram u) k i/gp n (gram u) k k) := by
      ext x; simp only [hv, lc, l2, gsE _ _ i, sub_mul, sum_sub_distrib, sum_mul]
      --> x : Space
      --> ⊢ ∑ x_1 ∈ range n, (if x_1 = i then 1 else 0) * u x_1 x - ∑ x_1 ∈ range n, ∑ i_1 ∈ range i, gp n (gram u) i_1 i / gp n (gram u) i_1 i_1 * gs n (gram u) i_1 x_1 * u x_1 x = 1 * u i x + -1 * ∑ x_1 ∈ range i, gp n (gram u) x_1 i / gp n (gram u) x_1 x_1 * ∑ i ∈ range n, gs n (gram u) x_1 i * u i x
      rw [sum_comm]; /-> ⊢ … - ∑ y ∈ range i, ∑ x_1 ∈ range n, gp n (gram u) y i / gp n (gram u) y y * gs n (gram u) y x_1 * u x_1 x = … -/ simp [hi, mul_sum, mul_assoc, sub_eq_add_neg]
    have ni := hu i (mem_range.2 hi)
    --> ni : Nice (u i)
    rw [this, bi.r ni (.lc (fun k _ => nv k) _) (nv j), bi.lr (fun k _ => nv k) (nv j), show ip (v j) (u i) = gp n (gram u) j i from bi.ll hu ni _]; /-> ⊢ 1 * gp n (gram u) j i + -1 * ∑ i_1 ∈ range i, gp n (gram u) i_1 i / gp n (gram u) i_1 i_1 * ip (v j) (v i_1) = … -/ ring
  change ∀ i < n, ∀ j ≤ i, ip (v j) (v i) = _
  --> ⊢ ∀ i < n, ∀ j ≤ i, ip (v j) (v i) = if j = i then gp n (gram u) i i else 0
  intro i
  --> i : ℕ  ⊢ i < n → ∀ j ≤ i, ip (v j) (v i) = if j = i then gp n (gram u) i i else 0
  induction i using Nat.strong_induction_on with | _ i ih =>
  --> ih : ∀ m < i, m < n → ∀ j ≤ m, ip (v j) (v m) = if j = m then gp n (gram u) m m else 0
  intro hi
  --> hi : i < n
  have z (j) (hj : j < i) : ip (v j) (v i) = 0 := by
    have d := ih j hj (by omega) j le_rfl
    --> d : ip (v j) (v j) = if j = j then gp n (gram u) j j else 0
    rw [if_pos rfl] at d
    --> d : ip (v j) (v j) = gp n (gram u) j j
    by_cases c : gp n (gram u) j j = 0
    --> c : gp n (gram u) j j = 0
    · have := cauchy_schwarz (μ := volume) (nv j).t.memLp (nv i).t.memLp
      --> this : (∫ (x : Space), v j x * v i x) ^ 2 ≤ (∫ (x : Space), v j x ^ 2) * ∫ (x : Space), v i x ^ 2
      simp only [sq] at this
      --> this : (∫ (x : Space), v j x * v i x) * ∫ (x : Space), v j x * v i x ≤ (∫ (x : Space), v j x * v j x) * ∫ (x : Space), v i x * v i x
      change ip _ _*ip _ _ ≤ ip _ _*_ at this
      --> this : ip (v j) (v i) * ip (v j) (v i) ≤ ip (v j) (v j) * ∫ (x : Space), v i x * v i x
      rw [d, c] at this; /-> this : ip (v j) (v i) * ip (v j) (v i) ≤ 0 * ∫ (x : Space), v i x * v i x -/ nlinarith
    --> c : ¬gp n (gram u) j j = 0
    rw [e i hi, sum_eq_single_of_mem j (mem_range.2 hj), d, div_mul_cancel₀ _ c, sub_self]
    --> ⊢ ∀ b ∈ range i, b ≠ j → gp n (gram u) b i / gp n (gram u) b b * ip (v j) (v b) = 0
    intro k hk kj; rw [mem_range] at hk
    --> k : ℕ;  hk : k < i;  kj : k ≠ j  ⊢ gp n (gram u) k i / gp n (gram u) k k * ip (v j) (v k) = 0
    rcases le_total k j with l | l
    --> l : k ≤ j
    · rw [bi.sy, ih j hj (by omega) k l, if_neg kj, mul_zero]
    --> l : j ≤ k
    · rw [ih k hk (by omega) j l, if_neg kj.symm, mul_zero]
  intro j hj; split_ifs with c
  --> j : ℕ;  hj : j ≤ i;  c : j = i  ⊢ ip (v j) (v i) = gp n (gram u) i i
  · rw [c, e i hi, sum_eq_zero, sub_zero]; intro k hk; /-> k : ℕ;  hk : k ∈ range i  ⊢ gp n (gram u) k i / gp n (gram u) k k * ip (v i) (v k) = 0 -/ rw [bi.sy, z k (mem_range.1 hk), mul_zero]
  --> j : ℕ;  hj : j ≤ i;  c : ¬j = i  ⊢ ip (v j) (v i) = 0
  · exact z j (by omega)
lemma gst {n} {S : ℕ → ℕ → Vc} {T : ℕ → Vc} (h : ∀ i ∈ range n, ∀ j ∈ range n, Tendsto (S · i j) atTop (𝓝 (T i j)))
    (p : ∀ i ∈ range n, 0 < gp n T i i) (i) : i ∈ range n → ∀ j, Tendsto (fun m => gs n (S m) i j) atTop (𝓝 (gs n T i j)) := by
  induction i using Nat.strong_induction_on with | _ i ih =>
  --> ih : ∀ m < i, m ∈ range n → ∀ (j : ℕ), Tendsto (fun m_1 => gs n (S m_1) m j) atTop (𝓝 (gs n T m j))
  intro hi j; simp only [gsE _ _ i]
  --> hi : i ∈ range n;  j : ℕ
  --> ⊢ Tendsto (fun m => (if j = i then 1 else 0) - ∑ k ∈ range i, gp n (S m) k i / gp n (S m) k k * gs n (S m) k j) atTop (𝓝 ((if j = i then 1 else 0) - ∑ k ∈ range i, gp n T k i / gp n T k k * gs n T k j))
  refine (tendsto_finsetSum _ fun k hk => ?_).const_sub _
  --> k : ℕ;  hk : k ∈ range i  ⊢ Tendsto (fun m => …) atTop (𝓝 (gp n T k i / gp n T k k * gs n T k j))
  have kn : k ∈ range n := by simp only [mem_range] at *; /-> h : ∀ i < n, ∀ j < n, Tendsto (fun x => S x i j) atTop (𝓝 (T i j));  p : ∀ i < n, 0 < gp n T i i;  ih : ∀ m < i, m < n → ∀ (j : ℕ), Tendsto (fun m_1 => gs n (S m_1) m j) atTop (𝓝 (gs n T m j));  hi : i < n;  hk : k < i  ⊢ k < n -/ omega
  have I := ih k (mem_range.1 hk) kn
  --> I : ∀ (j : ℕ), Tendsto (fun m => gs n (S m) k j) atTop (𝓝 (gs n T k j))
  exact ((tendsto_finsetSum _ fun l hl => (I l).mul (h l hl i hi)).div (tendsto_finsetSum _ fun l hl => (I l).mul (h l hl k kn)) (p k kn).ne').mul (I j)
lemma tdp {F G : ℕ → Fn} {f g} (p : Converges F f) (q : Converges G g) : Tendsto (fun n => dp (F n) (G n)) atTop (𝓝 (dp f g)) := by
  have c : Converges (fun n (x : Space × Space) => F n x.1*G n x.2) fun x => f x.1*g x.2 := by
    refine ⟨fun n => ((p.measurable n).comp measurable_fst).mul ((q.measurable n).comp measurable_snd), fun k => ?_, ?_⟩
    --> k : ℕ  ⊢ ∃ C, ∀ (n : ℕ) (x : Space × Space), (1 + ‖x‖) ^ k * |F n x.1 * G n x.2| ≤ C
    · obtain ⟨A, a⟩ := p.decay k; obtain ⟨B, b⟩ := q.decay k
      --> A : ℝ;  a : ∀ (n : ℕ) (x : Space), (1 + ‖x‖) ^ k * |F n x| ≤ A;  B : ℝ
      --> b : ∀ (n : ℕ) (x : Space), (1 + ‖x‖) ^ k * |G n x| ≤ B
      refine ⟨A*B, fun n x => le_trans ?_ (mul_le_mul (a n x.1) (b n x.2) (by positivity) (le_trans (by positivity) (a 0 0)))⟩
      --> n : ℕ;  x : Space × Space
      --> ⊢ (1 + ‖x‖) ^ k * |F n x.1 * G n x.2| ≤ (1 + ‖x.1‖) ^ k * |F n x.1| * ((1 + ‖x.2‖) ^ k * |G n x.2|)
      rw [mul_mul_mul_comm, ← mul_pow, abs_mul]; gcongr
      --> ⊢ 1 + ‖x‖ ≤ (1 + ‖x.1‖) * (1 + ‖x.2‖)
      have := norm_nonneg x.1; have := norm_nonneg x.2
      --> this✝ : 0 ≤ ‖x.1‖;  this : 0 ≤ ‖x.2‖
      have : ‖x‖ ≤ ‖x.1‖+‖x.2‖ := max_le (by linarith) (by linarith)
      nlinarith
    --> ⊢ ∀ᵐ (x : Space × Space), Tendsto (fun x_1 => F x_1 x.1 * G x_1 x.2) atTop (𝓝 (f x.1 * g x.2))
    · filter_upwards [Measure.quasiMeasurePreserving_fst.ae p.tendsto, Measure.quasiMeasurePreserving_snd.ae q.tendsto] with x a b using a.mul b
  have := c.integral_mul (V := fun x => 1/‖x.1-x.2‖) (by fun_prop)
  --> this : Tendsto (fun n => ∫ (x : Space × Space), 1 / ‖x.1 - x.2‖ * (F n x.1 * G n x.2)) atTop (𝓝 (∫ (x : Space × Space), 1 / ‖x.1 - x.2‖ * (f x.1 * g x.2)))
  simp only [one_div_mul_eq_div] at this; /-> this : Tendsto (fun n => ∫ (x : Space × Space), F n x.1 * G n x.2 / ‖x.1 - x.2‖) atTop (𝓝 (∫ (x : Space × Space), f x.1 * g x.2 / ‖x.1 - x.2‖)) -/ exact this
def dm (w : Vc) (C : ℕ → Vc) (i j) := ∑ a ∈ range un, w a*(C a i*C a j)
def er (u : ℕ → Fn) (i j k l) := dp (fun x => u i x*u j x) (fun x => u k x*u l x)
def En (u : ℕ → Fn) (C : ℕ → Vc) := enn+∑ i ∈ range un, ∑ j ∈ range un, dm uw C i j*(kp (u i) (u j)-2*wp Vn (u i) (u j))+
  ∑ p ∈ range un ×ˢ range un, ∑ q ∈ range un ×ˢ range un, (2*dm uw C p.1 p.2*dm uw C q.1 q.2-dm (fun a => √(uw a)) C p.1 q.1*dm (fun a => √(uw a)) C p.2 q.2)*er u p.1 p.2 q.1 q.2
lemma sc3 {α β γ : Type*} (s : Finset α) (t : Finset β) (r : Finset γ) (F : α → β → γ → ℝ) :
    ∑ a ∈ s, ∑ b ∈ t, ∑ c ∈ r, F a b c = ∑ b ∈ t, ∑ c ∈ r, ∑ a ∈ s, F a b c := by
  rw [sum_comm]; exact sum_congr rfl fun _ _ => sum_comm
lemma EnE {u : ℕ → Fn} (hu : ∀ i ∈ range un, Nice (u i)) (w0 : ∀ a : Fin un, 0 ≤ uw a) (C : ℕ → Vc) :
    muller nuclei (fun a : Fin un => uw a) (fun a => lc (range un) u (C a)) = En u C := by
  let v := fun (p : ℕ × ℕ) x => u p.1 x*u p.2 x
  have hv : ∀ p ∈ range un ×ˢ range un, Nice (v p) := fun p h => (hu _ (mem_product.1 h).1).mul (hu _ (mem_product.1 h).2)
  have e (a b) : (fun x => lc (range un) u (C a) x*lc (range un) u (C b) x) = lc (range un ×ˢ range un) v fun p => C a p.1*C b p.2 := by
    ext x; simp only [lc, sum_product, sum_mul_sum, v]; congr! 2; /-> x : Space;  a✝¹ : x✝¹ ∈ range un;  a✝ : x✝ ∈ range un  ⊢ C a x✝¹ * u x✝¹ x * (C b x✝ * u x✝ x) = C a x✝¹ * C b x✝ * (u x✝¹ x * u x✝ x) -/ ring
  have d (w i j) : dm w C i j = ∑ a : Fin un, w a*(C a i*C a j) := sum_range _
  have r : rho (fun a : Fin un => uw a) (fun a => lc (range un) u (C a)) = lc (range un ×ˢ range un) v fun p => dm uw C p.1 p.2 := by
    unfold rho; simp only []; rw [funext fun a : Fin un => e a a]; ext x; simp only [lc, d, mul_sum, sum_mul]; rw [sum_comm]; /-> x : Space  ⊢ ∑ y ∈ range un ×ˢ range un, ∑ x_1, uw ↑x_1 * (C (↑x_1) y.1 * C (↑x_1) y.2 * v y x) = ∑ x_1 ∈ range un ×ˢ range un, ∑ i, uw ↑i * (C (↑i) x_1.1 * C (↑i) x_1.2) * v x_1 x -/ simp only [mul_assoc]
  have o {B} (b : Bil B) : ∑ a : Fin un, uw a*B (lc (range un) u (C a)) (lc (range un) u (C a)) = ∑ i ∈ range un, ∑ j ∈ range un, dm uw C i j*B (u i) (u j) := by
    simp only [b.cc hu hu, d, mul_sum, sum_mul]; rw [sc3]; congr! 3; /-> x✝² : ℕ;  a✝² : x✝² ∈ range un;  x✝¹ : ℕ;  a✝¹ : x✝¹ ∈ range un;  x✝ : Fin un;  a✝ : x✝ ∈ univ  ⊢ uw ↑x✝ * (C (↑x✝) x✝² * B (u x✝²) (u x✝¹) * C (↑x✝) x✝¹) = uw ↑x✝ * (C (↑x✝) x✝² * C (↑x✝) x✝¹) * B (u x✝²) (u x✝¹) -/ ring
  rw [mulE _ fun _ => .lc hu _, r, o bk, o (bw wVn), En, add_sub_assoc, add_sub_assoc]
  simp only [e, bd.cc hv hv]; congr 1
  --> ⊢ enn + (∑ i ∈ range un, ∑ j ∈ range un, dm uw C i j * kp (u i) (u j) - 2 * ∑ i ∈ range un, ∑ j ∈ range un, dm uw C i j * wp Vn (u i) (u j)) = enn + ∑ i ∈ range un, ∑ j ∈ range un, dm uw C i j * (kp (u i) (u j) - 2 * wp Vn (u i) (u j))
  · simp only [mul_sum, ← sum_sub_distrib]; congr! 3; /-> x✝¹ : ℕ;  a✝¹ : x✝¹ ∈ range un;  x✝ : ℕ;  a✝ : x✝ ∈ range un  ⊢ dm uw C x✝¹ x✝ * kp (u x✝¹) (u x✝) - 2 * (dm uw C x✝¹ x✝ * wp Vn (u x✝¹) (u x✝)) = dm uw C x✝¹ x✝ * (kp (u x✝¹) (u x✝) - 2 * wp Vn (u x✝¹) (u x✝)) -/ ring
  generalize range un ×ˢ range un = s
  --> s : Finset (ℕ × ℕ)
  --> ⊢ 2 * ∑ i ∈ s, ∑ j ∈ s, dm uw C i.1 i.2 * dp (v i) (v j) * dm uw C j.1 j.2 - ∑ x, ∑ x_1, √(uw ↑x * uw ↑x_1) * ∑ i ∈ s, ∑ j ∈ s, C (↑x) i.1 * C (↑x_1) i.2 * dp (v i) (v j) * (C (↑x) j.1 * C (↑x_1) j.2) = ∑ p ∈ s, ∑ q ∈ s, (2 * dm uw C p.1 p.2 * dm uw C q.1 q.2 - dm (fun a => √(uw a)) C p.1 q.1 * dm (fun a => √(uw a)) C p.2 q.2) * er u p.1 p.2 q.1 q.2
  simp only [mul_sum]; simp only [sc3 univ s s, ← sum_sub_distrib]
  --> ⊢ ∑ x ∈ s, ∑ x_1 ∈ s, (2 * (dm uw C x.1 x.2 * dp (v x) (v x_1) * dm uw C x_1.1 x_1.2) - ∑ a, ∑ a_1, √(uw ↑a * uw ↑a_1) * (C (↑a) x.1 * C (↑a_1) x.2 * dp (v x) (v x_1) * (C (↑a) x_1.1 * C (↑a_1) x_1.2))) = …
  refine sum_congr rfl fun p _ => sum_congr rfl fun q _ => ?_
  --> p : ℕ × ℕ;  x✝¹ : p ∈ s;  q : ℕ × ℕ;  x✝ : q ∈ s
  --> ⊢ 2 * (dm uw C p.1 p.2 * dp (v p) (v q) * dm uw C q.1 q.2) - ∑ a, ∑ a_1, √(uw ↑a * uw ↑a_1) * (C (↑a) p.1 * C (↑a_1) p.2 * dp (v p) (v q) * (C (↑a) q.1 * C (↑a_1) q.2)) = …
  rw [sub_mul]; congr 1
  --> ⊢ … = … * er u p.1 p.2 q.1 q.2
  · simp only [er, v]; /-> ⊢ 2 * ((dm uw C p.1 p.2 * dp (fun x => u p.1 x * u p.2 x) fun x => u q.1 x * u q.2 x) * dm uw C q.1 q.2) = … * dp (fun x => u p.1 x * u p.2 x) fun x => u q.1 x * u q.2 x -/ ring
  --> ⊢ … = … * er u p.1 p.2 q.1 q.2
  rw [d, d, sum_mul_sum]; simp only [sum_mul, sqrt_mul (w0 _), er, v]; congr! 2; /-> x✝¹ : Fin un;  a✝¹ : x✝¹ ∈ univ;  x✝ : Fin un;  a✝ : x✝ ∈ univ  ⊢ √(uw ↑x✝¹) * √(uw ↑x✝) * ((C (↑x✝¹) p.1 * C (↑x✝) p.2 * dp (fun x => u p.1 x * u p.2 x) fun x => u q.1 x * u q.2 x) * (C (↑x✝¹) q.1 * C (↑x✝) q.2)) = √(uw ↑x✝¹) * (C (↑x✝¹) p.1 * C (↑x✝¹) q.1) * (√(uw ↑x✝) * (C (↑x✝) p.2 * C (↑x✝) q.2)) * dp (fun x => u p.1 x * u p.2 x) fun x => u q.1 x * u q.2 x -/ ring
lemma half {α : Type*} (s : Finset α) (K : α → ℕ) (F : α → α → ℝ) (h : ∀ p q, F p q = F q p) :
    ∑ p ∈ s, ∑ q ∈ s, F p q = ∑ p ∈ s, ∑ q ∈ s, if K q ≤ K p then hw (K p) (K q)*F p q else 0 := by
  have e : ∑ p ∈ s, ∑ q ∈ s, ((if K q ≤ K p then hw (K p) (K q)*F p q else 0)+(if K p ≤ K q then hw (K q) (K p)*F q p else 0)) = ∑ p ∈ s, ∑ q ∈ s, (F p q+F p q) := by
    refine sum_congr rfl fun p _ => sum_congr rfl fun q _ => ?_
    --> p : α;  x✝¹ : p ∈ s;  q : α;  x✝ : q ∈ s  ⊢ … = F p q + F p q
    rw [h q p]; unfold hw; /-> ⊢ ((if K q ≤ K p then (if K q < K p then 2 else 1) * F p q else 0) + if K p ≤ K q then (if K p < K q then 2 else 1) * F p q else 0) = F p q + F p q -/ split_ifs <;> first | omega | (push_cast; ring)
  simp only [sum_add_distrib] at e; rw [sum_comm (f := fun p q => if K p ≤ K q then hw (K q) (K p)*F q p else 0)] at e; /-> e : ((∑ x ∈ s, ∑ x_1 ∈ s, if K x_1 ≤ K x then hw (K x) (K x_1) * F x x_1 else 0) + ∑ y ∈ s, ∑ x ∈ s, if K x ≤ K y then hw (K y) (K x) * F y x else 0) = ∑ x ∈ s, ∑ x_1 ∈ s, F x x_1 + ∑ x ∈ s, ∑ x_1 ∈ s, F x x_1 -/ linarith
lemma eight (n) (D G : ℕ → Vc) (u) (hG : ∀ i j, G i j = G j i) (hD : ∀ i j, D i j = D j i) :
    ∑ p ∈ range n ×ˢ range n, ∑ q ∈ range n ×ˢ range n, (2*D p.1 p.2*D q.1 q.2-G p.1 q.1*G p.2 q.2)*er u p.1 p.2 q.1 q.2 =
    ∑ i ∈ range n, ∑ j ∈ range (i+1), hw i j*∑ k ∈ range n, ∑ l ∈ range (k+1), hw k l*
    if k*n+l ≤ i*n+j then hw (i*n+j) (k*n+l)*((2*D i j*D k l-(G i k*G j l+G i l*G j k)/2)*er u i j k l) else 0 := by
  let F := fun i j k l => (2*D i j*D k l-(G i k*G j l+G i l*G j k)/2)*er u i j k l
  have e1 (i j k l) : er u i j k l = er u i j l k := by simp only [er, mul_comm]
  have f1 (i j k l) : F i j k l = F i j l k := by simp only [F]; rw [e1, hD k l]; /-> ⊢ (2 * D i j * D l k - (G i k * G j l + G i l * G j k) / 2) * er u i j l k = (2 * D i j * D l k - (G i l * G j k + G i k * G j l) / 2) * er u i j l k -/ ring
  have f2 (i j k l) : F i j k l = F k l i j := by simp only [F, er]; rw [bd.sy, hG i k, hG j l, hG i l, hG j k]; /-> ⊢ ((2 * D i j * D k l - (G k i * G l j + G l i * G k j) / 2) * dp (fun x => u k x * u l x) fun x => u i x * u j x) = (2 * D k l * D i j - (G k i * G l j + G k j * G l i) / 2) * dp (fun x => u k x * u l x) fun x => u i x * u j x -/ ring
  have t (F : ℕ → Vc) (h : ∀ i j, F i j = F j i) : ∑ i ∈ range n, ∑ j ∈ range n, F i j = ∑ i ∈ range n, ∑ j ∈ range (i+1), hw i j*F i j := by
    simpa [hw] using tri n F h
  trans ∑ i ∈ range n, ∑ j ∈ range n, ∑ k ∈ range n, ∑ l ∈ range (k+1), hw k l*F i j k l
  --> ⊢ … = ∑ i ∈ range n, ∑ j ∈ range n, ∑ k ∈ range n, ∑ l ∈ range (k + 1), hw k l * F i j k l
  · simp only [sum_product]; refine sum_congr rfl fun i _ => sum_congr rfl fun j _ => ?_
    --> i : ℕ;  x✝¹ : i ∈ range n;  j : ℕ;  x✝ : j ∈ range n
    --> ⊢ ∑ x ∈ range n, ∑ x_1 ∈ range n, (2 * D i j * D x x_1 - G i x * G j x_1) * er u i j x x_1 = …
    rw [← t _ (f1 i j)]
    --> ⊢ … = ∑ i_1 ∈ range n, ∑ j_1 ∈ range n, F i j i_1 j_1
    have this (k l) : F i j k l = ((2*D i j*D k l-G i k*G j l)*er u i j k l+(2*D i j*D l k-G i l*G j k)*er u i j l k)/2 := by
      rw [e1 i j l k, hD l k]; simp only [F]; /-> ⊢ (2 * D i j * D k l - (G i k * G j l + G i l * G j k) / 2) * er u i j k l = (… + (2 * D i j * D k l - G i l * G j k) * er u i j k l) / 2 -/ ring
    simp only [this, ← sum_div, sum_add_distrib]
    --> ⊢ … = (∑ x ∈ range n, ∑ x_1 ∈ range n, (2 * D i j * D x x_1 - G i x * G j x_1) * er u i j x x_1 + ∑ x ∈ range n, ∑ x_1 ∈ range n, (2 * D i j * D x_1 x - G i x_1 * G j x) * er u i j x_1 x) / 2
    rw [sum_comm (f := fun k l => (2*D i j*D l k-G i l*G j k)*er u i j l k)]; /-> ⊢ … = (… + ∑ y ∈ range n, ∑ x ∈ range n, (2 * D i j * D y x - G i y * G j x) * er u i j y x) / 2 -/ ring
  --> ⊢ ∑ i ∈ range n, ∑ j ∈ range n, ∑ k ∈ range n, ∑ l ∈ range (k + 1), hw k l * F i j k l = …
  rw [t (fun i j => ∑ k ∈ range n, ∑ l ∈ range (k+1), hw k l*F i j k l) fun i j => sum_congr rfl fun k _ => sum_congr rfl fun l _ => by rw [f2, f1, f2]]
  --> ⊢ ∑ i ∈ range n, ∑ j ∈ range (i + 1), hw i j * … = …
  have := half ((range n).sigma fun i => range (i+1)) (fun p => p.1*n+p.2) (fun p q => hw p.1 p.2*(hw q.1 q.2*F p.1 p.2 q.1 q.2)) (fun p q => by rw [f2]; /-> p q : (_ : ℕ) × ℕ  ⊢ hw p.fst p.snd * (hw q.fst q.snd * F q.fst q.snd p.fst p.snd) = hw q.fst q.snd * (hw p.fst p.snd * F q.fst q.snd p.fst p.snd) -/ ring)
  --> this : ∑ p ∈ (range n).sigma fun i => range (i + 1), ∑ q ∈ (range n).sigma fun i => range (i + 1), hw p.fst p.snd * (hw q.fst q.snd * F p.fst p.snd q.fst q.snd) = ∑ p ∈ (range n).sigma fun i => range (i + 1), ∑ q ∈ (range n).sigma fun i => range (i + 1), if q.fst * n + q.snd ≤ p.fst * n + p.snd then hw (p.fst * n + p.snd) (q.fst * n + q.snd) * (hw p.fst p.snd * (hw q.fst q.snd * F p.fst p.snd q.fst q.snd)) else 0
  simp only [sum_sigma] at this; simp only [mul_sum]; rw [this]; congr! 4
  --> this : ∑ x ∈ range n, ∑ x_1 ∈ range (x + 1), ∑ x_2 ∈ range n, ∑ x_3 ∈ range (x_2 + 1), hw x x_1 * (hw x_2 x_3 * F x x_1 x_2 x_3) = ∑ x ∈ range n, ∑ x_1 ∈ range (x + 1), ∑ x_2 ∈ range n, ∑ x_3 ∈ range (x_2 + 1), if x_2 * n + x_3 ≤ x * n + x_1 then hw (x * n + x_1) (x_2 * n + x_3) * (hw x x_1 * (hw x_2 x_3 * F x x_1 x_2 x_3)) else 0
  --> a✝³ : x✝³ ∈ range n;  a✝² : x✝² ∈ range (x✝³ + 1);  a✝¹ : x✝¹ ∈ range n;  a✝ : x✝ ∈ range (x✝¹ + 1)
  --> ⊢ (if x✝¹ * n + x✝ ≤ x✝³ * n + x✝² then hw (x✝³ * n + x✝²) (x✝¹ * n + x✝) * (hw x✝³ x✝² * (hw x✝¹ x✝ * F x✝³ x✝² x✝¹ x✝)) else 0) = hw x✝³ x✝² * (hw x✝¹ x✝ * if x✝¹ * n + x✝ ≤ x✝³ * n + x✝² then hw (x✝³ * n + x✝²) (x✝¹ * n + x✝) * ((2 * D x✝³ x✝² * D x✝¹ x✝ - (G x✝³ x✝¹ * G x✝² x✝ + G x✝³ x✝ * G x✝² x✝¹) / 2) * er u x✝³ x✝² x✝¹ x✝) else 0)
  simp only [F]; /-> ⊢ (if x✝¹ * n + x✝ ≤ x✝³ * n + x✝² then hw (x✝³ * n + x✝²) (x✝¹ * n + x✝) * (hw x✝³ x✝² * (hw x✝¹ x✝ * …)) else 0) = hw x✝³ x✝² * (hw x✝¹ x✝ * if x✝¹ * n + x✝ ≤ x✝³ * n + x✝² then hw (x✝³ * n + x✝²) (x✝¹ * n + x✝) * ((2 * D x✝³ x✝² * D x✝¹ x✝ - (G x✝³ x✝¹ * G x✝² x✝ + G x✝³ x✝ * G x✝² x✝¹) / 2) * er u x✝³ x✝² x✝¹ x✝) else 0) -/ split_ifs <;> ring
lemma EnU (hB : ∀ i ∈ range un, 0 < uB i 1) : En (fun i => ga (uB i)) uC = uE := by
  rw [En, eight _ _ _ _ (by simp [dm, mul_comm]) (by simp [dm, mul_comm]), uE]
  refine congrArg₂ _ (congrArg _ ?_) ?_
  --> ⊢ ∑ i ∈ range un, ∑ j ∈ range un, dm uw uC i j * (kp (ga (uB i)) (ga (uB j)) - 2 * wp Vn (ga (uB i)) (ga (uB j))) = ∑ i ∈ range un, ∑ j ∈ range un, uD i j * uh i j
  · refine sum_congr rfl fun i hi => sum_congr rfl fun j hj => ?_
    --> i : ℕ;  hi : i ∈ range un;  j : ℕ;  hj : j ∈ range un
    --> ⊢ dm uw uC i j * (kp (ga (uB i)) (ga (uB j)) - 2 * wp Vn (ga (uB i)) (ga (uB j))) = uD i j * uh i j
    have a := hB i hi; have b := hB j hj
    --> a : 0 < uB i 1;  b : 0 < uB j 1
    have : wp Vn (ga (uB i)) (ga (uB j)) = _ := ((HI.sum (s := range 6) fun k _ => (hw_ (wcw (ctr (nuc k))) (ng a) (ng b)).sm (nuc k 0)).cg (fun x => by simp only [Vn, sum_mul, mul_assoc]) rfl).2
    --> this : wp Vn (ga (uB i)) (ga (uB j)) = ∑ i_1 ∈ range 6, nuc i_1 0 * wp (cw (ctr (nuc i_1))) (ga (uB i)) (ga (uB j))
    rw [this, iki a b]; simp only [wp, cw, ← gm1 a b.le, pot (msp a b.le 1), nd]; /-> ⊢ dm uw uC i j * (KI (uB i) (uB j) - 2 * ∑ x ∈ range 6, nuc x 0 * (ma (MS (uB i) (uB j) 1) * sc (1 / MS (uB i) (uB j) 1 1) (sqr ((ctr (MS (uB i) (uB j) 1)).ofLp 0 - (ctr (nuc x)).ofLp 0) + sqr ((ctr (MS (uB i) (uB j) 1)).ofLp 1 - (ctr (nuc x)).ofLp 1) + sqr ((ctr (MS (uB i) (uB j) 1)).ofLp 2 - (ctr (nuc x)).ofLp 2)))) = uD i j * uh i j -/ rfl
  refine sum_congr rfl fun i hi => sum_congr rfl fun j hj => congrArg _ <| sum_congr rfl fun k hk => sum_congr rfl fun l hl => ?_
  --> i : ℕ;  hi : i ∈ range un;  j : ℕ;  hj : j ∈ range (i + 1);  k : ℕ;  hk : k ∈ range un;  l : ℕ
  --> hl : l ∈ range (k + 1)
  --> ⊢ (hw k l * if k * un + l ≤ i * un + j then hw (i * un + j) (k * un + l) * ((2 * dm uw uC i j * dm uw uC k l - (dm (fun a => √(uw a)) uC i k * dm (fun a => √(uw a)) uC j l + dm (fun a => √(uw a)) uC i l * dm (fun a => √(uw a)) uC j k) / 2) * er (fun i => ga (uB i)) i j k l) else 0) = hw k l * if k * un + l ≤ i * un + j then hw (i * un + j) (k * un + l) * uq i j k l else 0
  have a := hB i hi; have c := hB k hk
  --> a : 0 < uB i 1;  c : 0 < uB k 1
  have b := (hB j (by simp only [mem_range] at *; omega)).le
  --> b : 0 ≤ uB j 1
  have d := (hB l (by simp only [mem_range] at *; omega)).le
  --> d : 0 ≤ uB l 1
  simp only [er, ← gm1 a b, ← gm1 c d]; rw [ico (msp a b 1) (msp c d 1)]; /-> ⊢ (hw k l * if k * un + l ≤ i * un + j then hw (i * un + j) (k * un + l) * (… * CO (MS (uB i) (uB j) 1) (MS (uB k) (uB l) 1)) else 0) = … -/ rfl
lemma upper (h : Up.Facts) {e} (he : uE < e) : ∃ n w φ, IsDensityMatrix (n := n) 21 w φ ∧ muller nuclei w φ < e := by
  obtain ⟨⟨ws, h⟩, -⟩ := h
  --> ws : 0 < uws;  h : ∀ i < un, 0 < uB i 1 ∧ 0 ≤ uw i ∧ uw i ≤ 1 ∧ 0 < ud i
  replace h := rg_ h
  --> h : ∀ i ∈ range un, 0 < uB i 1 ∧ 0 ≤ uw i ∧ uw i ≤ 1 ∧ 0 < ud i
  have hB := fun i hi => (h i hi).1
  --> hB : ∀ i ∈ range un, 0 < uB i 1
  choose! F hF using fun i hi => (ng (hB i hi)).t.exists_approximates
  --> F : ℕ → ℕ → Space → ℝ;  hF : ∀ i ∈ range un, Approximates (F i) (ga (uB i))
  have nF (m) : ∀ i ∈ range un, Nice (F i m) := fun i hi => nice_test ((hF i hi).test m)
  let v := fun m a => lc (range un) (F · m) (uO a)
  have tS (a b) : Tendsto (fun m => gram (v m) a b) atTop (𝓝 (uS2 a b)) := by
    simp only [gram, v, bi.cc (nF _) (nF _), uS2, uS1, mul_sum]
    --> ⊢ Tendsto (fun m => ∑ i ∈ range un, ∑ j ∈ range un, uO a i * ip (F i m) (F j m) * uO b j) atTop (𝓝 (∑ i ∈ range un, ∑ i_1 ∈ range un, uO a i * (uO b i_1 * uS i i_1)))
    refine tendsto_finsetSum _ fun i hi => tendsto_finsetSum _ fun j hj => ?_
    --> i : ℕ;  hi : i ∈ range un;  j : ℕ;  hj : j ∈ range un
    --> ⊢ Tendsto (fun m => uO a i * ip (F i m) (F j m) * uO b j) atTop (𝓝 (uO a i * (uO b j * uS i j)))
    rw [mul_comm (uO b j), ← mul_assoc, show uS i j = _ from (iov (hB i hi) (hB j hj)).symm]
    --> ⊢ Tendsto … atTop (𝓝 (uO a i * ip (ga (uB i)) (ga (uB j)) * uO b j))
    exact (((hF i hi).value.mul (hF j hj).value).integral.const_mul _).mul_const _
  have de (i) : ud i = gp un uS2 i i := by simp only [ud, uUE, gp]
  have dp : ∀ i ∈ range un, 0 < gp un uS2 i i := fun i hi => de i ▸ (h i hi).2.2.2
  have tU := gst (fun a _ b _ => tS a b) dp
  --> tU : ∀ i ∈ range un, ∀ (j : ℕ), Tendsto (fun m => gs un (gram (v m)) i j) atTop (𝓝 (gs un uS2 i j))
  have tD (i hi) : Tendsto (fun m => gp un (gram (v m)) i i) atTop (𝓝 (gp un uS2 i i)) := tendsto_finsetSum _ fun l _ => (tU i hi l).mul (tS l i)
  let C := fun m a i => ∑ l ∈ range un, 1/√(gp un (gram (v m)) a a)*gs un (gram (v m)) a l*uO l i
  have tC (a) (ha : a ∈ range un) (i) : Tendsto (C · a i) atTop (𝓝 (uC a i)) := by
    simp only [uC, de, uUE]
    --> ⊢ Tendsto (fun x => C x a i) atTop (𝓝 (∑ x ∈ range un, 1 / √(gp un uS2 a a) * gs un uS2 a x * uO x i))
    exact tendsto_finsetSum _ fun l _ => ((tendsto_const_nhds.div (tD a ha).sqrt (sqrt_pos.2 (dp a ha)).ne').mul (tU a ha l)).mul_const _
  have tM (w i j) : Tendsto (fun m => dm w (C m) i j) atTop (𝓝 (dm w uC i j)) := tendsto_finsetSum _ fun a ha => ((tC a ha i).mul (tC a ha j)).const_mul _
  have tE : Tendsto (fun m => En (F · m) (C m)) atTop (𝓝 uE) := by
    rw [← EnU hB]
    --> ⊢ Tendsto (fun m => En (fun x => F x m) (C m)) atTop (𝓝 (En (fun i => ga (uB i)) uC))
    refine ((tendsto_finsetSum _ fun i hi => tendsto_finsetSum _ fun j hj => ?_).const_add _).add (tendsto_finsetSum _ fun p hp => tendsto_finsetSum _ fun q hq => ?_)
    --> i : ℕ;  hi : i ∈ range un;  j : ℕ;  hj : j ∈ range un
    --> ⊢ Tendsto (fun m => dm uw (C m) i j * (kp ((fun x => F x m) i) ((fun x => F x m) j) - 2 * wp Vn ((fun x => F x m) i) ((fun x => F x m) j))) atTop (𝓝 (dm uw uC i j * (kp ((fun i => ga (uB i)) i) ((fun i => ga (uB i)) j) - 2 * wp Vn ((fun i => ga (uB i)) i) ((fun i => ga (uB i)) j))))
    · exact (tM _ _ _).mul ((tkp (hF i hi) (hF j hj)).sub ((((hF i hi).value.mul (hF j hj).value).integral_mul wVn).const_mul _))
    --> p : ℕ × ℕ;  hp : p ∈ range un ×ˢ range un;  q : ℕ × ℕ;  hq : q ∈ range un ×ˢ range un
    --> ⊢ Tendsto (fun m => (2 * dm uw (C m) p.1 p.2 * dm uw (C m) q.1 q.2 - dm (fun a => √(uw a)) (C m) p.1 q.1 * dm (fun a => √(uw a)) (C m) p.2 q.2) * er (fun x => F x m) p.1 p.2 q.1 q.2) atTop (𝓝 ((2 * dm uw uC p.1 p.2 * dm uw uC q.1 q.2 - dm (fun a => √(uw a)) uC p.1 q.1 * dm (fun a => √(uw a)) uC p.2 q.2) * er (fun i => ga (uB i)) p.1 p.2 q.1 q.2))
    rw [mem_product] at hp hq
    --> hp : p.1 ∈ range un ∧ p.2 ∈ range un;  hq : q.1 ∈ range un ∧ q.2 ∈ range un
    exact ((((tM _ _ _).const_mul _).mul (tM _ _ _)).sub ((tM _ _ _).mul (tM _ _ _))).mul (tdp ((hF _ hp.1).value.mul (hF _ hp.2).value) ((hF _ hq.1).value.mul (hF _ hq.2).value))
  obtain ⟨m, m1, m2⟩ := ((tE.eventually_lt_const he).and ((eventually_all_finset _).2 fun i hi => (tD i hi).eventually_const_lt (dp i hi))).exists
  --> m : ℕ;  m1 : En (fun x => F x m) (C m) < e;  m2 : ∀ i ∈ range un, 0 < gp un (gram (v m)) i i
  have mr (a : Fin un) := mem_range.2 a.2
  --> mr : ∀ (a : Fin un), ↑a ∈ range un
  refine ⟨un, fun a => uw a, fun a => lc (range un) (F · m) (C m a), ⟨⟨fun a => ?_, fun a b => ?_⟩, fun a => ⟨(h a (mr a)).2.1, (h a (mr a)).2.2.1⟩, ?_⟩, by rwa [EnE (nF m) fun a => (h a (mr a)).2.1]⟩
  --> a : Fin un
  --> ⊢ ContDiff ℝ (↑⊤) ((fun a => lc (range un) (fun x => F x m) (C m ↑a)) a) ∧ HasCompactSupport ((fun a => lc (range un) (fun x => F x m) (C m ↑a)) a)
  · have := (Approximates.sum (range un) (C m a) hF).test m
    --> this : Test fun x => ∑ a_1 ∈ range un, C m (↑a) a_1 * F a_1 m x
    exact ⟨this.1, this.2⟩
  --> a b : Fin un
  --> ⊢ ∫ (r : Space), (fun a => lc (range un) (fun x => F x m) (C m ↑a)) a r * (fun a => lc (range un) (fun x => F x m) (C m ↑a)) b r = if a = b then 1 else 0
  · have e (a) : lc (range un) (F · m) (C m a) = fun x => 1/√(gp un (gram (v m)) a a)*lc (range un) (v m) (gs un (gram (v m)) a) x := by
      ext x; simp only [C]; generalize gram (v m) = S; simp only [lc, v, mul_sum, sum_mul, mul_assoc]; /-> x : Space;  S : ℕ → ℕ → ℝ  ⊢ ∑ x_1 ∈ range un, ∑ x_2 ∈ range un, 1 / √(gp un S a a) * (gs un S a x_2 * (uO x_2 x_1 * F x_1 m x)) = ∑ x_1 ∈ range un, ∑ i ∈ range un, 1 / √(gp un S a a) * (gs un S a x_1 * (uO x_1 i * F i m x)) -/ exact sum_comm
    change ip _ _ = _
    --> ⊢ ip (… a) (… b) = if a = b then 1 else 0
    wlog l : a ≤ b generalizing a b
    --> this : ∀ (a b : Fin un), a ≤ b → ip ((fun a => lc (range un) (fun x => F x m) (C m ↑a)) a) ((fun a => lc (range un) (fun x => F x m) (C m ↑a)) b) = if a = b then 1 else 0
    --> l : ¬a ≤ b
    · rw [bi.sy, this b a (by omega)]; /-> ⊢ (if b = a then 1 else 0) = if a = b then 1 else 0 -/ simp only [eq_comm]
    --> l : a ≤ b
    simp only [e, bi.sm, bi.sr]; rw [gso (u := v m) (fun i _ => .lc (nF m) _) b b.2 a l]
    --> ⊢ 1 / √(gp un (gram (v m)) ↑a ↑a) * (1 / √(gp un (gram (v m)) ↑b ↑b) * if ↑a = ↑b then gp un (gram (v m)) ↑b ↑b else 0) = if a = b then 1 else 0
    simp only [Fin.val_inj]; split_ifs with c
    --> c : a = b
    --> ⊢ 1 / √(gp un (gram (v m)) ↑a ↑a) * (1 / √(gp un (gram (v m)) ↑b ↑b) * gp un (gram (v m)) ↑b ↑b) = 1
    · have p := m2 b (mr b); rw [c]; field_simp; /-> p : 0 < gp un (gram (v m)) ↑b ↑b  ⊢ gp un (gram (v m)) ↑b ↑b = √(gp un (gram (v m)) ↑b ↑b) ^ 2 -/ rw [sq_sqrt p.le]
    --> c : ¬a = b  ⊢ 1 / √(gp un (gram (v m)) ↑a ↑a) * (1 / √(gp un (gram (v m)) ↑b ↑b) * 0) = 0
    · simp
  --> ⊢ 2 * ∑ i, (fun a => uw ↑a) i = ↑21
  · rw [← sum_range]; simp only [uw, ← mul_sum]; change 2*(_/uws*uws) = _; field_simp; /-> ⊢ 2 * 10.5 = ↑21 -/ norm_num
end MM
end
end

-- Module Pa
def Pa.Facts : Prop :=
  (((0 : ℝ) < Numerics.«th0») ∧ (((0 : ℝ) < Numerics.«cP») ∧ (((0 : ℝ) < Numerics.«et1») ∧ (((0 : ℝ) < Numerics.«dl2») ∧ ((0 : ℝ) < Numerics.«dl1»))))) ∧
  (∀ «i» : ℕ, «i» < Numerics.«nb» → ((0 : ℝ) < (Numerics.«bB» «i» (1 : ℕ)))) ∧
  (∀ «i» : ℕ, «i» < Numerics.«nE» → (((0 : … (the rest restates the numerics in Lean)
section
noncomputable section
namespace MM
open QM Real Finset Filter Topology Numerics
def SH (X : Vc) (s : ℝ) (Y : Vc) (y : Space) : Vc
  | 0 => X 0*ga Y y | 1 => X 1 | 2 => X 2+s*y 0 | 3 => X 3+s*y 1 | _ => X 4+s*y 2
section
variable {X Y X' Y' : Vc} (p : 0 < X 1 ∧ 0 < Y 1) (q : 0 < X' 1 ∧ 0 < Y' 1) (s s' : ℝ)
include p
lemma shp (y) : 0 < SH X s Y y 1 := p.1
include q
lemma cvp : 0 ≤ CV X X' 1 := by cases p; cases q; change 0 ≤ X 1*X' 1/(X 1+X' 1); /-> left✝¹ : 0 < X 1;  right✝¹ : 0 < Y 1;  left✝ : 0 < X' 1;  right✝ : 0 < Y' 1 -/ positivity
lemma zp : 0 < MS (MS Y (CV X X') (s-s')) Y' 1 1 := msp (msp p.2 (cvp p q) _) q.2.le _
lemma osh (y) : OV (SH X s Y y) (SH X' s' Y' y) = ga (MS (MS Y (CV X X') (s-s')) Y' 1) y := by
  rw [gm1 (msp p.2 (cvp p q) _) q.2.le, gms p.2 (cvp p q)]
  --> ⊢ OV (SH X s Y y) (SH X' s' Y' y) = ga Y y * ga (CV X X') ((s - s') • y) * ga Y' y
  simp only [OV, ap, ov, SH]; generalize ga Y y = a; generalize ga Y' y = b
  --> a b : ℝ
  --> ⊢ X 0 * a * (X' 0 * b) * cub (PI / (X 1 + X' 1)) * rexp (-(X 1 * X' 1 / (X 1 + X' 1)) * (sqr (X 2 + s * y.ofLp 0 - (X' 2 + s' * y.ofLp 0)) + sqr (X 3 + s * y.ofLp 1 - (X' 3 + s' * y.ofLp 1)) + sqr (X 4 + s * y.ofLp 2 - (X' 4 + s' * y.ofLp 2)))) = a * ga (CV X X') ((s - s') • y) * b
  have : ‖(s-s')•y-ctr (CV X X')‖^2 = sqr (X 2+s*y 0-(X' 2+s'*y 0))+sqr (X 3+s*y 1-(X' 3+s'*y 1))+sqr (X 4+s*y 2-(X' 4+s'*y 2)) := by
    rw [nd]; simp [ctr, CV, ap, cv, sqr]; /-> ⊢ ((s - s') * y.ofLp 0 - (X' 2 - X 2)) * ((s - s') * y.ofLp 0 - (X' 2 - X 2)) + ((s - s') * y.ofLp 1 - (X' 3 - X 3)) * ((s - s') * y.ofLp 1 - (X' 3 - X 3)) + ((s - s') * y.ofLp 2 - (X' 4 - X 4)) * ((s - s') * y.ofLp 2 - (X' 4 - X 4)) = … * (X 2 + s * y.ofLp 0 - (X' 2 + s' * y.ofLp 0)) + … * (X 3 + s * y.ofLp 1 - (X' 3 + s' * y.ofLp 1)) + … * (X 4 + s * y.ofLp 2 - (X' 4 + s' * y.ofLp 2)) -/ ring
  rw [ga, this]; simp [CV, ap, cv]; /-> ⊢ … * rexp (-(X 1 * X' 1 / (X 1 + X' 1) * …)) = a * (X 0 * X' 0 * cub (PI / (X 1 + X' 1)) * rexp (-(X 1 * X' 1 / (X 1 + X' 1) * (sqr (X 2 + s * y.ofLp 0 - (X' 2 + s' * y.ofLp 0)) + sqr (X 3 + s * y.ofLp 1 - (X' 3 + s' * y.ofLp 1)) + sqr (X 4 + s * y.ofLp 2 - (X' 4 + s' * y.ofLp 2)))))) * b -/ ring
lemma heo : HI (fun y => ip (ga (SH X s Y y)) (ga (SH X' s' Y' y))) (ap (ap (ap (ap eo X s) Y) X' s') Y') :=
  (hma (zp p q s s')).cg (fun y => by rw [iov (shp p _ _) (shp q _ _), osh p q]) mao
lemma hek : HI (fun y => kp (ga (SH X s Y y)) (ga (SH X' s' Y' y))) (ap (ap (ap (ap ek X s) Y) X' s') Y') := by
  have z := zp p q s s'
  --> z : 0 < MS (MS Y (CV X X') (s - s')) Y' 1 1
  refine (((hma z).sm (6*CV X X' 1)).sub ((HI.sum (s := univ) fun k _ => mom z k (s-s') (ctr (CV X X') k) (s-s') (ctr (CV X X') k)).sm (4*CV X X' 1^2))).cg (fun y => ?_) ?_
  --> y : Space
  --> ⊢ 6 * CV X X' 1 * ga (MS (MS Y (CV X X') (s - s')) Y' 1) y - 4 * CV X X' 1 ^ 2 * ∑ i, ((s - s') * y.ofLp i - (ctr (CV X X')).ofLp i) * ((s - s') * y.ofLp i - (ctr (CV X X')).ofLp i) * ga (MS (MS Y (CV X X') (s - s')) Y' 1) y = …
  · rw [iki (shp p _ _) (shp q _ _), show KI (SH X s Y y) (SH X' s' Y' y) = OV (SH X s Y y) (SH X' s' Y' y)*_ from rfl, osh p q]
    --> ⊢ … = ga (MS (MS Y (CV X X') (s - s')) Y' 1) y * (SH X s Y y 1 * SH X' s' Y' y 1 / (SH X s Y y 1 + SH X' s' Y' y 1) * (6 - 4 * (SH X s Y y 1 * SH X' s' Y' y 1 / (SH X s Y y 1 + SH X' s' Y' y 1)) * (sqr (SH X s Y y 2 - SH X' s' Y' y 2) + sqr (SH X s Y y 3 - SH X' s' Y' y 3) + sqr (SH X s Y y 4 - SH X' s' Y' y 4))))
    generalize ga (MS (MS Y (CV X X') (s-s')) Y' 1) y = a
    --> a : ℝ  ⊢ 6 * CV X X' 1 * a - 4 * CV X X' 1 ^ 2 * ∑ i, … * a = a * …
    simp [Fin.sum_univ_three, ctr, CV, cv, ap, SH, sqr]; ring
  --> ⊢ 6 * CV X X' 1 * ma (MS (MS Y (CV X X') (s - s')) Y' 1) - 4 * CV X X' 1 ^ 2 * ∑ i, ma (MS (MS Y (CV X X') (s - s')) Y' 1) * (((s - s') * (ctr (MS (MS Y (CV X X') (s - s')) Y' 1)).ofLp i - (ctr (CV X X')).ofLp i) * ((s - s') * (ctr (MS (MS Y (CV X X') (s - s')) Y' 1)).ofLp i - (ctr (CV X X')).ofLp i) + (s - s') * (s - s') / (2 * MS (MS Y (CV X X') (s - s')) Y' 1 1)) = ap (ap (ap (ap ek X s) Y) X' s') Y'
  · set C := CV X X'; set Z := MS (MS Y C (s-s')) Y' 1
    --> ⊢ 6 * C 1 * ma Z - 4 * C 1 ^ 2 * ∑ i, ma Z * (((s - s') * (ctr Z).ofLp i - (ctr C).ofLp i) * ((s - s') * (ctr Z).ofLp i - (ctr C).ofLp i) + (s - s') * (s - s') / (2 * Z 1)) = ap (ap (ap (ap ek X s) Y) X' s') Y'
    change _ = ma Z*(C 1*(6-4*C 1*(sqr ((s-s')*Z 2-C 2)+sqr ((s-s')*Z 3-C 3)+sqr ((s-s')*Z 4-C 4)+3*(s-s')*(s-s')/(2*Z 1))))
    --> ⊢ … = ma Z * (C 1 * (6 - 4 * C 1 * (sqr ((s - s') * Z 2 - C 2) + sqr ((s - s') * Z 3 - C 3) + sqr ((s - s') * Z 4 - C 4) + 3 * (s - s') * (s - s') / (2 * Z 1))))
    simp [Fin.sum_univ_three, ctr, sqr]; ring
lemma hec : HI (fun y => dp (ga (SH X s Y y)) (ga (SH X' s' Y' y))) (ap (ap (ap (ap ec (ap cl X) s) Y) (ap cl X') s') Y') := by
  refine ((sof (msp p.2 q.2.le 1) (w := 1/X 1+1/X' 1) (by cases p; cases q; positivity) (s-s') (ctr X'-ctr X)).sm (ma X*ma X')).cg (fun y => ?_) rfl
  --> y : Space
  --> ⊢ ma X * ma X' * (ga (MS Y Y' 1) y * sc (1 / X 1 + 1 / X' 1) (‖(s - s') • y - (ctr X' - ctr X)‖ ^ 2)) = …
  rw [ico (shp p _ _) (shp q _ _), COe, gm1 p.2 q.2.le, show ctr (SH X s Y y)-ctr (SH X' s' Y' y) = (s-s')•y-(ctr X'-ctr X) by ext k; /-> k : Fin 3  ⊢ (ctr (SH X s Y y) - ctr (SH X' s' Y' y)).ofLp k = ((s - s') • y - (ctr X' - ctr X)).ofLp k -/ fin_cases k <;> simp [ctr, SH] <;> ring]
  --> ⊢ ma X * ma X' * (ga Y y * ga Y' y * …) = ma (SH X s Y y) * ma (SH X' s' Y' y) * sc (1 / SH X s Y y 1 + 1 / SH X' s' Y' y 1) (‖(s - s') • y - (ctr X' - ctr X)‖ ^ 2)
  simp only [ma, SH]; /-> ⊢ X 0 * cub (π / X 1) * (X' 0 * cub (π / X' 1)) * … = X 0 * ga Y y * cub (π / X 1) * (X' 0 * ga Y' y * cub (π / X' 1)) * sc (1 / X 1 + 1 / X' 1) … -/ ring
lemma hew : HI (fun y => wp (cw y) (ga (SH X s Y y)) (ga (SH X' s' Y' y))) (ap (ap (ap (ap ew X s) Y) X' s') Y') := by
  refine (sof (zp p q s s') (w := 1/(X 1+X' 1)) (by cases p; cases q; positivity) (1-(X 1*s+X' 1*s')/(X 1+X' 1)) (ctr fun k => (X 1*X k+X' 1*X' k)/(X 1+X' 1))).cg (fun y => ?_) rfl
  --> y : Space
  --> ⊢ ga (MS (MS Y (CV X X') (s - s')) Y' 1) y * sc (1 / (X 1 + X' 1)) (‖(1 - (X 1 * s + X' 1 * s') / (X 1 + X' 1)) • y - ctr fun k => (X 1 * X k + X' 1 * X' k) / (X 1 + X' 1)‖ ^ 2) = …
  have a := shp p s y; have b := (shp q s' y).le
  --> a : 0 < SH X s Y y 1;  b : 0 ≤ SH X' s' Y' y 1
  simp only [wp, cw, ← gm1 a b]; rw [pot (msp a b 1), mao, osh p q]; congr 2
  --> ⊢ 1 / (X 1 + X' 1) = 1 / MS (SH X s Y y) (SH X' s' Y' y) 1 1
  · simp [MS, ms, ap, SH]
  --> ⊢ … ^ 2 = ‖ctr (MS (SH X s Y y) (SH X' s' Y' y) 1) - y‖ ^ 2
  · simp only [nd]; simp [MS, ms, ap, SH, ctr, sqr]; ring
end
lemma wvar {t} (h : ∀ i ∈ range (nw t), 0 < wA t i) {r s : ℝ} (a : 0 ≤ r) (b : r ≤ s) : |ws t s-ws t r| ≤ wb t r-wb t s := by
  simp only [ws, wb, ← sum_sub_distrib, ← mul_sub]
  --> ⊢ |∑ x ∈ range (nw t), wC t x * (rexp (-wA t x * s ^ 2) - rexp (-wA t x * r ^ 2))| ≤ ∑ x ∈ range (nw t), |wC t x| * (rexp (-wA t x * r ^ 2) - rexp (-wA t x * s ^ 2))
  refine (abs_sum_le_sum_abs _ _).trans (sum_le_sum fun i hi => ?_)
  --> i : ℕ;  hi : i ∈ range (nw t)
  --> ⊢ |wC t i * (rexp (-wA t i * s ^ 2) - rexp (-wA t i * r ^ 2))| ≤ |wC t i| * (rexp (-wA t i * r ^ 2) - rexp (-wA t i * s ^ 2))
  have := h i hi
  --> this : 0 < wA t i
  rw [abs_mul, abs_sub_comm, abs_of_nonneg (a := _-_)]
  --> ⊢ 0 ≤ rexp (-wA t i * r ^ 2) - rexp (-wA t i * s ^ 2)
  simp only [sub_nonneg, neg_mul]; /-> ⊢ rexp (-(wA t i * s ^ 2)) ≤ rexp (-(wA t i * r ^ 2)) -/ gcongr
lemma wpt (h : Pa.Facts) {r : ℝ} (hr : 0 < r) : (1/r-ws 0 r)^2 ≤ (dl2*(1/r^2)+dl1*(1/r)+et1)*(u00+ws 1 r) := by
  obtain ⟨⟨-,-,a,b,c⟩,-,-,w,⟨z,m⟩,⟨l,t⟩,-⟩ := h
  --> a : 0 < et1;  b : 0 < dl2;  c : 0 < dl1;  w : ∀ t < 2, ∀ i < nw t, 0 < wA t i;  z : rg 0 ≤ 0
  --> m : ∀ i < nr_, 0 ≤ rg i ∧ 0 < wchk (rg i) (rg (i + 1));  l : 0 < rl
  --> t : (1 / rl + |ws 0 rl| + wb 0 rl) ^ 2 < et1 * (u00 + ws 1 rl - wb 1 rl)
  have w0 := @wvar 0 (rg_ (w 0 (by simp))); have w1 := @wvar 1 (rg_ (w 1 (by simp)))
  --> w0 : ∀ {r s : ℝ}, 0 ≤ r → r ≤ s → |ws 0 s - ws 0 r| ≤ wb 0 r - wb 0 s
  --> w1 : ∀ {r s : ℝ}, 0 ≤ r → r ≤ s → |ws 1 s - ws 1 r| ≤ wb 1 r - wb 1 s
  have nn (t r) : 0 ≤ wb t r := by unfold wb; /-> ⊢ 0 ≤ ∑ i ∈ range (nw t), |wC t i| * rexp (-wA t i * r ^ 2) -/ positivity
  rcases cover rg nr_ (z.trans hr.le) with k | ⟨i, hi, k, k'⟩
  --> k : rg nr_ ≤ r
  · change rl ≤ r at k
    have A := abs_le.1 (w0 l.le k); have B := abs_le.1 (w1 l.le k)
    --> A : -(wb 0 rl - wb 0 r) ≤ ws 0 r - ws 0 rl ∧ ws 0 r - ws 0 rl ≤ wb 0 rl - wb 0 r
    --> B : -(wb 1 rl - wb 1 r) ≤ ws 1 r - ws 1 rl ∧ ws 1 r - ws 1 rl ≤ wb 1 rl - wb 1 r
    have : 1/r ≤ 1/rl := by gcongr
    have : 0 < 1/r := by positivity
    have u : 0 < u00+ws 1 rl-wb 1 rl := pos_of_mul_pos_right ((sq_nonneg _).trans_lt t) a.le
    refine (sq_le_sq' ?_ ?_).trans (t.le.trans (mul_le_mul (le_add_of_nonneg_left (by positivity)) ?_ u.le (by positivity))) <;>
      linarith [nn 0 r, nn 1 r, le_abs_self (ws 0 rl), neg_abs_le (ws 0 rl)]
  --> i : ℕ;  hi : i ∈ range nr_;  k : rg i ≤ r;  k' : r ≤ rg (i + 1)
  obtain ⟨p, q⟩ := rg_ m i hi
  --> p : 0 ≤ rg i;  q : 0 < wchk (rg i) (rg (i + 1))
  rw [wchk, sub_pos] at q
  --> q : (|1 - rg i * ws 0 (rg i)| + (rg (i + 1) - rg i) * |ws 0 (rg i)| + rg (i + 1) * (wb 0 (rg i) - wb 0 (rg (i + 1)))) ^ 2 < (dl2 + dl1 * rg i + et1 * rg i ^ 2) * (u00 + ws 1 (rg i) - (wb 1 (rg i) - wb 1 (rg (i + 1))))
  generalize rg i = x at *; generalize rg (i+1) = y at *
  --> x : ℝ;  k : x ≤ r;  p : 0 ≤ x;  y : ℝ;  k' : r ≤ y
  --> q : (|1 - x * ws 0 x| + (y - x) * |ws 0 x| + y * (wb 0 x - wb 0 y)) ^ 2 < (dl2 + dl1 * x + et1 * x ^ 2) * (u00 + ws 1 x - (wb 1 x - wb 1 y))
  have A : |ws 0 r-ws 0 x| ≤ wb 0 x-wb 0 y := by linarith [w0 p k, (abs_nonneg _).trans (w0 hr.le k')]
  have B : |1-r*ws 0 r| ≤ |1-x*ws 0 x|+(y-x)*|ws 0 x|+y*(wb 0 x-wb 0 y) := by
    rw [show 1-r*ws 0 r = 1-x*ws 0 x-(r-x)*ws 0 x-r*(ws 0 r-ws 0 x) by ring]
    --> ⊢ |1 - x * ws 0 x - (r - x) * ws 0 x - r * (ws 0 r - ws 0 x)| ≤ …
    refine (abs_sub _ _).trans (add_le_add ((abs_sub _ _).trans ?_) ?_)
    --> ⊢ |1 - x * ws 0 x| + |(r - x) * ws 0 x| ≤ |1 - x * ws 0 x| + (y - x) * |ws 0 x|
    · rw [abs_mul, abs_of_nonneg (sub_nonneg.2 k)]; /-> ⊢ |1 - x * ws 0 x| + (r - x) * |ws 0 x| ≤ |1 - x * ws 0 x| + (y - x) * |ws 0 x| -/ gcongr
    --> ⊢ |r * (ws 0 r - ws 0 x)| ≤ y * (wb 0 x - wb 0 y)
    · rw [abs_mul, abs_of_pos hr]; /-> ⊢ r * |ws 0 r - ws 0 x| ≤ y * (wb 0 x - wb 0 y) -/ exact mul_le_mul k' A (abs_nonneg _) (by linarith)
  have u := pos_of_mul_pos_right ((sq_nonneg _).trans_lt q) (by positivity)
  --> u : 0 < u00 + ws 1 x - (wb 1 x - wb 1 y)
  have : (1-r*ws 0 r)^2 ≤ (dl2+dl1*r+et1*r^2)*(u00+ws 1 r) :=
    (sq_le_sq' (abs_le.1 B).1 (abs_le.1 B).2).trans (q.le.trans (mul_le_mul (by gcongr) (by linarith [(abs_le.1 (w1 p k)).1, (abs_nonneg _).trans (w1 hr.le k')]) u.le (by positivity)))
  field_simp; /-> ⊢ (1 - r * ws 0 r) ^ 2 ≤ (dl2 + r * dl1 + r ^ 2 * et1) * (u00 + ws 1 r) -/ linarith
def chi (a : Vc) : Fn := lc (range nb) (fun i => ga (bB i)) a
def mv (n : ℕ) (M : ℕ → Vc) (v : Vc) : Vc := fun i => ∑ j ∈ range n, M i j*v j
def vy (y : Space) : Vc := fun j => ga (bB j) y
def Hy (y : Space) := chi (mv nb hH (vy y))
def G0 (y : Space) : Fn := fun x => ∑ i ∈ range nE, ga (SH (eX i) (eS i) (eY i) y) x
def Xi (t : ℕ) (y : Space) : Fn := fun x => ∑ p ∈ range nE ×ˢ range (nw t+1), ga (SH (tX t p.1 p.2) (tS t p.1 p.2) (tY t p.1 p.2) y) x
lemma partA (h : Pa.Facts) : ∃ e, HI e eA ∧ ∀ y f, Nice f →
    wp (cw y) f f ≤ th*kp f f+kk*ip f f-2*kp f (Hy y)+kp (Hy y) (Hy y)/cP+e y := by
  have pt := @wpt h
  --> pt : ∀ {r : ℝ}, 0 < r → (1 / r - ws 0 r) ^ 2 ≤ (dl2 * (1 / r ^ 2) + dl1 * (1 / r) + et1) * (u00 + ws 1 r)
  obtain ⟨⟨t0,c0,a,b,c⟩,hB',hE,w,-⟩ := h
  --> t0 : 0 < th0;  c0 : 0 < cP;  a : 0 < et1;  b : 0 < dl2;  c : 0 < dl1;  hB' : ∀ i < nb, 0 < bB i 1
  --> hE : ∀ i < nE, 0 < eX i 1 ∧ 0 < eY i 1;  w : ∀ t < 2, ∀ i < nw t, 0 < wA t i
  replace hE := rg_ hE; replace hB' := rg_ hB'
  --> hE : ∀ i ∈ range nE, 0 < eX i 1 ∧ 0 < eY i 1;  hB' : ∀ i ∈ range nb, 0 < bB i 1
  have wa0 (t : ℕ) (ht : t < 2) (j) : 0 ≤ wa t j := by
    unfold wa; split_ifs with c
    --> c : j < nw t  ⊢ 0 ≤ wA t j
    exacts [(w t ht j c).le, by simp]
  have mu (t : ℕ) (ht : t < 2) (i) (hi : i ∈ range nE) (j) : 0 ≤ eX i 1*wa t j/(eX i 1+wa t j) := by
    have := wa0 t ht j; have := (hE i hi).1; /-> this✝ : 0 ≤ wa t j;  this : 0 < eX i 1 -/ positivity
  let Q : ℕ → ℕ → ℕ → Vc := fun t i j k => if k = 0 then wc t j else if k = 1 then eX i 1*wa t j/(eX i 1+wa t j) else eX i k
  have hT (t : ℕ) (ht : t < 2) (p : ℕ × ℕ) (hp : p ∈ range nE ×ˢ range (nw t+1)) : 0 < tX t p.1 p.2 1 ∧ 0 < tY t p.1 p.2 1 :=
    have hi := (mem_product.1 hp).1
    ⟨add_pos_of_pos_of_nonneg (hE _ hi).1 (wa0 t ht _), msp (Q := Q t p.1 p.2) (hE _ hi).2 (mu t ht _ hi _) _⟩
  have xi (t : ℕ) (ht : t < 2) (y x) : Xi t y x = (ws t ‖x-y‖+if t = 0 then -kk else u00-kk)*G0 y x := by
    have : (ws t ‖x-y‖+if t = 0 then -kk else u00-kk) = ∑ j ∈ range (nw t+1), wc t j*exp (-wa t j*‖x-y‖^2) := by
      rw [sum_range_succ]; congr 1
      --> ⊢ ws t ‖x - y‖ = ∑ x_1 ∈ range (nw t), wc t x_1 * rexp (-wa t x_1 * ‖x - y‖ ^ 2)
      · exact sum_congr rfl fun j hj => by simp [wc, wa, mem_range.1 hj]
      --> ⊢ (if t = 0 then -kk else u00 - kk) = wc t (nw t) * rexp (-wa t (nw t) * ‖x - y‖ ^ 2)
      · simp [wc, wa]
    rw [this, mul_comm, Xi, G0, sum_mul_sum, sum_product]
    --> ⊢ ∑ x_1 ∈ range nE, ∑ y_1 ∈ range (nw t + 1), ga (SH (tX t (x_1, y_1).1 (x_1, y_1).2) (tS t (x_1, y_1).1 (x_1, y_1).2) (tY t (x_1, y_1).1 (x_1, y_1).2) y) x = ∑ i ∈ range nE, ∑ j ∈ range (nw t + 1), ga (SH (eX i) (eS i) (eY i) y) x * (wc t j * rexp (-wa t j * ‖x - y‖ ^ 2))
    refine sum_congr rfl fun i hi => sum_congr rfl fun j _ => ?_
    --> i : ℕ;  hi : i ∈ range nE;  j : ℕ;  x✝ : j ∈ range (nw t + 1)
    --> ⊢ ga (SH (tX t (i, j).1 (i, j).2) (tS t (i, j).1 (i, j).2) (tY t (i, j).1 (i, j).2) y) x = …
    have e : ga (tY t i j) y = _ := gms (Q := Q t i j) (hE _ hi).2 (mu t ht _ hi _) (1-eS i) y
    --> e : ga (tY t i j) y = ga (eY i) y * ga (Q t i j) ((1 - eS i) • y)
    have := add_pos_of_pos_of_nonneg (hE _ hi).1 (wa0 t ht j)
    --> this : 0 < eX i 1 + wa t j
    rw [ga, ga]; simp only [nd, ctr, SH]; rw [e]; generalize ga (eY i) y = z
    --> z : ℝ  ⊢ (long)
    simp only [ga, nd]; simp [Q, tX, tS, ctr, sqr]
    have k (A B C D E F G : ℝ) (h : D+E = F+G) : A*(B*(C*exp D))*exp E = A*B*exp F*(C*exp G) := by
      have := congrArg exp h; rw [exp_add, exp_add] at this; /-> this : rexp D * rexp E = rexp F * rexp G -/ linear_combination A*B*C*this
    apply k; field_simp; ring
  have nE' (y) := fun i hi => ng (shp (hE i hi) (eS i) y)
  --> nE' : ∀ (y : Space), ∀ i ∈ range nE, Nice (ga (SH (eX i) (eS i) (eY i) y))
  have nT (t ht y) := fun p hp => ng (shp (hT t ht p hp) (tS t p.1 p.2) y)
  --> nT : ∀ t < 2, ∀ (y : Space), ∀ p ∈ range nE ×ˢ range (nw t + 1), Nice (ga (SH (tX t p.1 p.2) (tS t p.1 p.2) (tY t p.1 p.2) y))
  have nG (y) : Nice (G0 y) := .sum (nE' y)
  have nX (t : ℕ) (ht : t < 2) (y) : Nice (Xi t y) := .sum (nT t ht y)
  have nB := fun i hi => ng (hB' i hi)
  --> nB : ∀ i ∈ range nb, Nice (ga (bB i))
  have nH (y) : Nice (Hy y) := .lc nB _
  have bH {B} (b : Bil B) {f} (hf : Nice f) (y) : ∑ i ∈ range nb, ∑ j ∈ range nb, hH i j*B f (ga (SH (bB i) 0 (bB j) y)) = B f (Hy y) := by
    have e (i j) : ga (SH (bB i) 0 (bB j) y) = fun x => vy y j*ga (bB i) x := by
      ext x; simp [ga, SH, ctr, vy]; /-> x : Space  ⊢ bB i 0 * (bB j 0 * rexp (-(bB j 1 * ‖y - !₂[bB j 2, bB j 3, bB j 4]‖ ^ 2))) * rexp (-(bB i 1 * ‖x - !₂[bB i 2, bB i 3, bB i 4]‖ ^ 2)) = bB j 0 * rexp (-(bB j 1 * ‖y - !₂[bB j 2, bB j 3, bB j 4]‖ ^ 2)) * (bB i 0 * rexp (-(bB i 1 * ‖x - !₂[bB i 2, bB i 3, bB i 4]‖ ^ 2))) -/ ring
    rw [Hy, chi, b.lr nB hf]; /-> ⊢ … = ∑ i ∈ range nb, mv nb hH (vy y) i * B f (ga (bB i)) -/ simp only [e, b.sr, mv, sum_mul, mul_assoc]
  have I1 : HI (fun y => kp (G0 y) (G0 y)) iK :=
    (HI.sum fun i hi => HI.sum fun j hj => hek (hE i hi) (hE j hj) (eS i) (eS j)).cg (fun y => (bk.ss (nE' y) (nE' y)).symm) rfl
  have I2 : HI (fun y => wp (cw y) (G0 y) (G0 y)) iW :=
    (HI.sum fun i hi => HI.sum fun j hj => hew (hE i hi) (hE j hj) (eS i) (eS j)).cg (fun y => ((bw (wcw y)).ss (nE' y) (nE' y)).symm) rfl
  have I3 (t : ℕ) (ht : t < 2) : HI (fun y => ip (Xi t y) (G0 y)) (iO t) :=
    (HI.sum fun p hp => HI.sum fun j hj => heo (hT t ht p hp) (hE j hj) (tS t p.1 p.2) (eS j)).cg (fun y => (bi.ss (nT t ht y) (nE' y)).symm) (by rw [sum_product]; /-> t : ℕ;  ht : t < 2  ⊢ ∑ x ∈ range nE, ∑ y ∈ range (nw t + 1), ∑ i ∈ range nE, ap (ap (ap (ap eo (tX t (x, y).1 (x, y).2) (tS t (x, y).1 (x, y).2)) (tY t (x, y).1 (x, y).2)) (eX i) (eS i)) (eY i) = iO t -/ rfl)
  have I4 : HI (fun y => kp (G0 y) (Hy y)) iKH :=
    (HI.sum fun p hp => HI.sum fun i hi => HI.sum fun j hj => (hek (hE p hp) ⟨hB' i hi, hB' j hj⟩ (eS p) 0).sm (hH i j)).cg
      (fun y => (sum_congr rfl fun p hp => bH bk (nE' y p hp) y).trans (bk.sl (nE' y) (nH y)).symm) rfl
  have I5 : HI (fun y => ip (Xi 0 y) (Hy y)) iOH :=
    (HI.sum fun p hp => HI.sum fun i hi => HI.sum fun j hj => (heo (hT 0 two_pos p hp) ⟨hB' i hi, hB' j hj⟩ (tS 0 p.1 p.2) 0).sm (hH i j)).cg
      (fun y => (sum_congr rfl fun p hp => bH bi (nT 0 two_pos y p hp) y).trans (bi.sl (nT 0 two_pos y) (nH y)).symm) (by rw [sum_product]; /-> ⊢ ∑ x ∈ range nE, ∑ y ∈ range (nw 0 + 1), ∑ i ∈ range nb, ∑ i_1 ∈ range nb, hH i i_1 * ap (ap (ap (ap eo (tX 0 (x, y).1 (x, y).2) (tS 0 (x, y).1 (x, y).2)) (tY 0 (x, y).1 (x, y).2)) (bB i) 0) (bB i_1) = iOH -/ rfl)
  have I6 : HI (fun y => dp (Xi 0 y) (Xi 0 y)) iD := by
    have m {i a} (hi : i ∈ range nE) (ha : a ∈ range (nw 0+1)) := hT 0 two_pos (i,a) (mem_product.2 ⟨hi, ha⟩)
    --> m : ∀ {i a : ℕ}, i ∈ range nE → a ∈ range (nw 0 + 1) → 0 < tX 0 (i, a).1 (i, a).2 1 ∧ 0 < tY 0 (i, a).1 (i, a).2 1
    refine (HI.sum (s := range nE) fun i hi => HI.sum (s := range (i+1)) fun j hj => (HI.sum fun a ha => HI.sum fun b hb =>
      hec (m hi ha) (m (i := j) (by simp only [mem_range] at hi hj ⊢; omega) hb) (tS 0 i a) (tS 0 j b)).sm (if j < i then 2 else 1)).cg (fun y => ?_) (by simp only [iD, Nat.cast_ofNat, Nat.cast_one]; rfl)
    --> y : Space
    --> ⊢ ∑ i ∈ range nE, ∑ i_1 ∈ range (i + 1), (if i_1 < i then 2 else 1) * ∑ i_2 ∈ range (nw 0 + 1), ∑ i_3 ∈ range (nw 0 + 1), dp (ga (SH (tX 0 (i, i_2).1 (i, i_2).2) (tS 0 i i_2) (tY 0 (i, i_2).1 (i, i_2).2) y)) (ga (SH (tX 0 (i_1, i_3).1 (i_1, i_3).2) (tS 0 i_1 i_3) (tY 0 (i_1, i_3).1 (i_1, i_3).2) y)) = dp (Xi 0 y) (Xi 0 y)
    unfold Xi; rw [bd.ss (nT 0 two_pos y) (nT 0 two_pos y), ← tri]
    · simp only [sum_product]; /-> ⊢ ∑ x ∈ range nE, ∑ x_1 ∈ range nE, ∑ x_2 ∈ range (nw 0 + 1), ∑ x_3 ∈ range (nw 0 + 1), dp (ga (SH (tX 0 x x_2) (tS 0 x x_2) (tY 0 x x_2) y)) (ga (SH (tX 0 x_1 x_3) (tS 0 x_1 x_3) (tY 0 x_1 x_3) y)) = ∑ x ∈ range nE, ∑ x_1 ∈ range (nw 0 + 1), ∑ x_2 ∈ range nE, ∑ x_3 ∈ range (nw 0 + 1), dp (ga (SH (tX 0 x x_1) (tS 0 x x_1) (tY 0 x x_1) y)) (ga (SH (tX 0 x_2 x_3) (tS 0 x_2 x_3) (tY 0 x_2 x_3) y)) -/ exact sum_congr rfl fun _ _ => sum_comm
    --> ⊢ ∀ (i j : ℕ), ∑ i_1 ∈ range (nw 0 + 1), ∑ i_2 ∈ range (nw 0 + 1), dp (ga (SH (tX 0 (i, i_1).1 (i, i_1).2) (tS 0 i i_1) (tY 0 (i, i_1).1 (i, i_1).2) y)) (ga (SH (tX 0 (j, i_2).1 (j, i_2).2) (tS 0 j i_2) (tY 0 (j, i_2).1 (j, i_2).2) y)) = ∑ i_1 ∈ range (nw 0 + 1), ∑ i_2 ∈ range (nw 0 + 1), dp (ga (SH (tX 0 (j, i_1).1 (j, i_1).2) (tS 0 j i_1) (tY 0 (j, i_1).1 (j, i_1).2) y)) …
    · intro i j; rw [sum_comm]; /-> i j : ℕ  ⊢ ∑ y_1 ∈ range (nw 0 + 1), ∑ x ∈ range (nw 0 + 1), dp (ga (SH (tX 0 (i, x).1 (i, x).2) (tS 0 i x) (tY 0 (i, x).1 (i, x).2) y)) (ga (SH (tX 0 (j, y_1).1 (j, y_1).2) (tS 0 j y_1) (tY 0 (j, y_1).1 (j, y_1).2) y)) = … -/ exact sum_congr rfl fun _ _ => sum_congr rfl fun _ _ => bd.sy _ _
  refine ⟨_, ((((((I1.sm (th*th/cP-th)).add (I4.sm (2-2*th/cP))).add ((I3 0 two_pos).sm (-2*th/cP))).add (I5.sm (2/cP))).add (I6.sm (1/(4*π)/cP))).add I2).add (I3 1 one_lt_two), fun y f hf => ?_⟩
  --> y : Space;  f : Space → ℝ;  hf : Nice f
  --> ⊢ wp (cw y) f f ≤ … + ((th * th / cP - th) * kp (G0 y) (G0 y) + (2 - 2 * th / cP) * kp (G0 y) (Hy y) + -2 * th / cP * ip (Xi 0 y) (G0 y) + 2 / cP * ip (Xi 0 y) (Hy y) + 1 / (4 * π) / cP * dp (Xi 0 y) (Xi 0 y) + wp (cw y) (G0 y) (G0 y) + ip (Xi 1 y) (G0 y))
  have G := nG y; have H := nH y; have X := nX 0 two_pos y
  --> G : Nice (G0 y);  H : Nice (Hy y);  X : Nice (Xi 0 y)
  obtain ⟨d, D, rfl⟩ : ∃ d, Nice d ∧ f = l2 1 1 d (G0 y) := ⟨_, hf.l2 G 1 (-1), by ext; /-> ⊢ f x✝ = l2 1 1 (l2 1 (-1) f (G0 y)) (G0 y) x✝ -/ simp [l2]⟩
  --> ⊢ wp (cw y) (l2 1 1 d (G0 y)) (l2 1 1 d (G0 y)) ≤ th * kp (l2 1 1 d (G0 y)) (l2 1 1 d (G0 y)) + kk * ip (l2 1 1 d (G0 y)) (l2 1 1 d (G0 y)) - 2 * kp (l2 1 1 d (G0 y)) (Hy y) + kp (Hy y) (Hy y) / cP + …
  have A := (hw_ (wcw y) hf hf).le (((((((hw_ (whw y) D D).sm dl2).add ((hw_ (wcw y) D D).sm (dl1+1))).add ((hi_ D D).sm et1)).add (((hi_ D X).add ((hi_ D G).sm kk)).sm 2)).add (hw_ (wcw y) G G)).add ((hi_ (nX 1 one_lt_two y) G).add ((hi_ G G).sm kk))) (by
    --> ⊢ ∀ᵐ (x : Space), cw y x * (l2 1 1 d (G0 y) x * l2 1 1 d (G0 y) x) ≤ dl2 * (hwt y x * (d x * d x)) + (dl1 + 1) * (cw y x * (d x * d x)) + et1 * (d x * d x) + 2 * (d x * Xi 0 y x + kk * (d x * G0 y x)) + cw y x * (G0 y x * G0 y x) + (Xi 1 y x * G0 y x + kk * (G0 y x * G0 y x))
    filter_upwards [volume.ae_ne y] with x hx
    --> x : Space;  hx : x ≠ y
    have r := norm_sub_pos_iff.2 hx
    --> r : 0 < ‖x - y‖
    simp only [xi 0 two_pos, xi 1 one_lt_two, l2, cw, hwt, if_true, one_ne_zero, if_false]
    --> ⊢ 1 / ‖x - y‖ * ((1 * d x + 1 * G0 y x) * (1 * d x + 1 * G0 y x)) ≤ dl2 * (1 / ‖x - y‖ ^ 2 * (d x * d x)) + (dl1 + 1) * (1 / ‖x - y‖ * (d x * d x)) + et1 * (d x * d x) + 2 * (d x * ((ws 0 ‖x - y‖ + -kk) * G0 y x) + kk * (d x * G0 y x)) + 1 / ‖x - y‖ * (G0 y x * G0 y x) + ((ws 1 ‖x - y‖ + (u00 - kk)) * G0 y x * G0 y x + kk * (G0 y x * G0 y x))
    have k {e D U : ℝ} (p q : ℝ) (h : e^2 ≤ D*U) (k : 0 < D) : 2*e*p*q ≤ D*p^2+U*q^2 :=
      le_of_mul_le_mul_left (by nlinarith [sq_nonneg (D*p-e*q), mul_le_mul_of_nonneg_right h (sq_nonneg q)]) k
    linear_combination k (d x) (G0 y x) (pt r) (by positivity))
  --> A : wp (cw y) (l2 1 1 d (G0 y)) (l2 1 1 d (G0 y)) ≤ dl2 * wp (hwt y) d d + (dl1 + 1) * wp (cw y) d d + et1 * ip d d + 2 * (ip d (Xi 0 y) + kk * ip d (G0 y)) + wp (cw y) (G0 y) (G0 y) + (ip (Xi 1 y) (G0 y) + kk * ip (G0 y) (G0 y))
  have B := mul_le_mul_of_nonneg_left (hyd D y hA hB) t0.le
  --> B : th0 * (hA * (1 - hA) * wp (hwt y) d d + 2 * hB * (1 - hA) * wp (cw y) d d) ≤ th0 * (kp d d + hB ^ 2 * ip d d)
  have C := dual2 D (G.l2 H th (-1)) X c0
  --> C : 2 * ip d (Xi 0 y) ≤ cP * kp d d + 2 * kp d (l2 th (-1) (G0 y) (Hy y)) + (kp (l2 th (-1) (G0 y) (Hy y)) (l2 th (-1) (G0 y) (Hy y)) - 2 * ip (l2 th (-1) (G0 y) (Hy y)) (Xi 0 y) + 1 / (4 * π) * dp (Xi 0 y) (Xi 0 y)) / cP
  rw [bk.q G H, bk.r G H D, bi.l G H X, bi.sy (G0 y), bi.sy (Hy y)] at C
  --> C : 2 * ip d (Xi 0 y) ≤ cP * kp d d + 2 * (th * kp d (G0 y) + -1 * kp d (Hy y)) + (th ^ 2 * kp (G0 y) (G0 y) + 2 * th * -1 * kp (G0 y) (Hy y) + (-1) ^ 2 * kp (Hy y) (Hy y) - 2 * (th * ip (Xi 0 y) (G0 y) + -1 * ip (Xi 0 y) (Hy y)) + 1 / (4 * π) * dp (Xi 0 y) (Xi 0 y)) / cP
  rw [bk.q D G, bi.q D G, bk.l D G H]
  --> ⊢ … ≤ th * (1 ^ 2 * kp d d + 2 * 1 * 1 * kp d (G0 y) + 1 ^ 2 * kp (G0 y) (G0 y)) + kk * (1 ^ 2 * ip d d + 2 * 1 * 1 * ip d (G0 y) + 1 ^ 2 * ip (G0 y) (G0 y)) - 2 * (1 * kp d (Hy y) + 1 * kp (G0 y) (Hy y)) + kp (Hy y) (Hy y) / cP + …
  simp only [th, kk, dl1, dl2] at A C ⊢
  --> A : … ≤ th0 * (hA * (1 - hA)) * wp (hwt y) d d + (th0 * (2 * hB * (1 - hA)) - 1 + 1) * wp (cw y) d d + et1 * ip d d + 2 * (ip d (Xi 0 y) + (th0 * hB * hB + et1) * ip d (G0 y)) + wp (cw y) (G0 y) (G0 y) + (ip (Xi 1 y) (G0 y) + (th0 * hB * hB + et1) * ip (G0 y) (G0 y))
  --> C : 2 * ip d (Xi 0 y) ≤ cP * kp d d + 2 * ((th0 + cP) * kp d (G0 y) + -1 * kp d (Hy y)) + ((th0 + cP) ^ 2 * kp (G0 y) (G0 y) + 2 * (th0 + cP) * -1 * kp (G0 y) (Hy y) + (-1) ^ 2 * kp (Hy y) (Hy y) - 2 * ((th0 + cP) * ip (Xi 0 y) (G0 y) + -1 * ip (Xi 0 y) (Hy y)) + 1 / (4 * π) * dp (Xi 0 y) (Xi 0 y)) / cP
  --> ⊢ … ≤ (th0 + cP) * … + (th0 * hB * hB + et1) * … - … + kp (Hy y) (Hy y) / cP + (((th0 + cP) * (th0 + cP) / cP - (th0 + cP)) * kp (G0 y) (G0 y) + (2 - 2 * (th0 + cP) / cP) * kp (G0 y) (Hy y) + -2 * (th0 + cP) / cP * ip (Xi 0 y) (G0 y) + 2 / cP * ip (Xi 0 y) (Hy y) + … + wp (cw y) (G0 y) (G0 y) + ip (Xi 1 y) (G0 y))
  linear_combination A+B+C
end MM
end
end

-- Module Po
def Po.Facts : Prop :=
  (((0 : ℝ) < Numerics.«de») ∧ (((0 : ℝ) < Numerics.«e0») ∧ (((0 : ℝ) < Numerics.«ep2») ∧ ((0 : ℝ) < Numerics.«LL»)))) ∧
  (∀ «j» : ℕ, «j» < Numerics.«nv» → (((0 : ℝ) ≤ (Numerics.«vv» «j» (0 : ℕ))) ∧ ((0 : ℝ) < (Numerics.«vv» «j» (1 : ℕ))))) ∧
  (∀ «j» : ℕ, «j» < … (the rest restates the numerics in Lean)
section
noncomputable section
namespace MM
open QM Real Finset Filter Topology Numerics
def InB (p : Space) (x y z h : ℝ) := |p 0-x| ≤ h ∧ |p 1-y| ≤ h ∧ |p 2-z| ≤ h
lemma spl {n : ℕ} (hn : 0 < n) {p x h : ℝ} (a : |p-x| ≤ h) : ∃ i ∈ range n, |p-mid n i x h| ≤ h/n := by
  rw [abs_le] at a
  --> a : -h ≤ p - x ∧ p - x ≤ h
  have e : (n:ℝ)*(h/n) = h := by field_simp
  have : 0 ≤ h/n := div_nonneg (by linarith) (by positivity)
  rcases cover (fun i => x-h+2*i*(h/n)) (n-1) (r := p) (by simp only [Nat.cast_zero]; linarith) with k | ⟨i, hi, k, l⟩
  --> k : x - h + 2 * ↑(n - 1) * (h / ↑n) ≤ p
  · refine ⟨n-1, by simp; omega, ?_⟩
    --> ⊢ |p - mid n (n - 1) x h| ≤ h / ↑n
    simp only [mid, abs_le, Nat.cast_pred hn] at *; /-> k : x - h + 2 * (↑n - 1) * (h / ↑n) ≤ p  ⊢ -(h / ↑n) ≤ p - (x - h + (2 * (↑n - 1) + 1) * (h / ↑n)) ∧ p - (x - h + (2 * (↑n - 1) + 1) * (h / ↑n)) ≤ h / ↑n -/ constructor <;> linarith
  --> i : ℕ;  hi : i ∈ range (n - 1);  k : x - h + 2 * ↑i * (h / ↑n) ≤ p
  --> l : p ≤ x - h + 2 * ↑(i + 1) * (h / ↑n)
  · refine ⟨i, by simp at *; omega, ?_⟩
    --> ⊢ |p - mid n i x h| ≤ h / ↑n
    push_cast at l; simp only [mid, abs_le]; /-> l : p ≤ x - h + 2 * (↑i + 1) * (h / ↑n)  ⊢ -(h / ↑n) ≤ p - (x - h + (2 * ↑i + 1) * (h / ↑n)) ∧ p - (x - h + (2 * ↑i + 1) * (h / ↑n)) ≤ h / ↑n -/ constructor <;> linarith
lemma farb {t j} {p : Space} (a : 0 < tf t j 1) (r : 0 ≤ rad t j) (k : Fin 3) (h : p k < tlo t j (k+2) ∨ thi t j (k+2) < p k) : ga (tf t j) p ≤ fv t j := by
  have A : rad t j^2 ≤ (p k-tf t j (k+2))^2 := by unfold tlo thi at h; /-> h : p.ofLp k < tf t j (↑k + 2) - rad t j ∨ tf t j (↑k + 2) + rad t j < p.ofLp k -/ rcases h with h | h <;> nlinarith
  have B : rad t j^2 ≤ ‖p-ctr (tf t j)‖^2 := by
    rw [nsq]; /-> ⊢ rad t j ^ 2 ≤ (p - ctr (tf t j)).ofLp 0 ^ 2 + (p - ctr (tf t j)).ofLp 1 ^ 2 + (p - ctr (tf t j)).ofLp 2 ^ 2 -/ fin_cases k <;> simp [ctr] at A ⊢ <;> linarith [sq_nonneg (p 0-tf t j 2), sq_nonneg (p 1-tf t j 3), sq_nonneg (p 2-tf t j 4)]
  exact mul_le_mul (le_max_left _ _) (exp_le_exp.2 (by nlinarith)) (exp_pos _).le (by simp)
lemma nearb {P : Vc} (a : 0 < P 1) {p x y z h} (b : InB p x y z h) : ga P p ≤ P 0*exp (-P 1*(sqr (x-P 2)+sqr (y-P 3)+sqr (z-P 4)))*
    (ap nval P x y z h+2*P 1*((P 2-x)*(p 0-x)+(P 3-y)*(p 1-y)+(P 4-z)*(p 2-z))) := by
  obtain ⟨b, c, d⟩ := b
  --> b : |p.ofLp 0 - x| ≤ h;  c : |p.ofLp 1 - y| ≤ h;  d : |p.ofLp 2 - z| ≤ h
  set l := 2*P 1*((P 2-x)*(p 0-x)+(P 3-y)*(p 1-y)+(P 4-z)*(p 2-z)) with hl
  --> ⊢ ga P p ≤ P 0 * rexp (-P 1 * (sqr (x - P 2) + sqr (y - P 3) + sqr (z - P 4))) * (ap nval P x y z h + l)
  set q := P 1*(|p 0-x|^2+|p 1-y|^2+|p 2-z|^2) with hq
  have q0 : 0 ≤ q := by positivity
  have q1 : q ≤ P 1*(h^2+h^2+h^2) := by rw [hq]; /-> ⊢ P 1 * (|p.ofLp 0 - x| ^ 2 + |p.ofLp 1 - y| ^ 2 + |p.ofLp 2 - z| ^ 2) ≤ P 1 * (h ^ 2 + h ^ 2 + h ^ 2) -/ gcongr
  have L : |l| ≤ 2*P 1*h*(|x-P 2|+|y-P 3|+|z-P 4|) := by
    rw [hl, abs_mul, abs_of_pos (by positivity), mul_assoc _ h]; gcongr
    --> ⊢ |(P 2 - x) * (p.ofLp 0 - x) + (P 3 - y) * (p.ofLp 1 - y) + (P 4 - z) * (p.ofLp 2 - z)| ≤ h * (|x - P 2| + |y - P 3| + |z - P 4|)
    refine (abs_add_three _ _ _).trans ?_
    --> ⊢ |(P 2 - x) * (p.ofLp 0 - x)| + |(P 3 - y) * (p.ofLp 1 - y)| + |(P 4 - z) * (p.ofLp 2 - z)| ≤ …
    simp only [abs_mul, mul_add, abs_sub_comm (P _), mul_comm h, add_mul]; /-> ⊢ |x - P 2| * |p.ofLp 0 - x| + |y - P 3| * |p.ofLp 1 - y| + |z - P 4| * |p.ofLp 2 - z| ≤ |x - P 2| * h + |y - P 3| * h + |z - P 4| * h -/ gcongr
  have : ga P p = P 0*exp (-P 1*(sqr (x-P 2)+sqr (y-P 3)+sqr (z-P 4)))*exp (l-q) := by
    rw [ga, mul_assoc, ← exp_add, nd]; congr 2; simp [hl, hq, sqr, ctr]; /-> ⊢ -(P 1 * ((p.ofLp 0 - P 2) * (p.ofLp 0 - P 2) + (p.ofLp 1 - P 3) * (p.ofLp 1 - P 3) + (p.ofLp 2 - P 4) * (p.ofLp 2 - P 4))) = -(P 1 * ((x - P 2) * (x - P 2) + (y - P 3) * (y - P 3) + (z - P 4) * (z - P 4))) + (2 * P 1 * ((P 2 - x) * (p.ofLp 0 - x) + (P 3 - y) * (p.ofLp 1 - y) + (P 4 - z) * (p.ofLp 2 - z)) - P 1 * ((p.ofLp 0 - x) ^ 2 + (p.ofLp 1 - y) ^ 2 + (p.ofLp 2 - z) ^ 2)) -/ ring
  rw [this]; simp only [ap, nval]; generalize 2*P 1*h*(|x-P 2|+|y-P 3|+|z-P 4|) = M at *
  --> M : ℝ;  L : |l| ≤ M
  --> ⊢ … * rexp (l - q) ≤ P 0 * rexp (-P 1 * (sqr (x - P 2) + sqr (y - P 3) + sqr (z - P 4))) * ((if 0 < P 0 then rexp M - M else 1 - 3 * P 1 * h * h) + l)
  clear_value l q
  split_ifs with s
  --> s : 0 < P 0  ⊢ … ≤ … * (rexp M - M + l)
  · gcongr _*?_
    --> ⊢ rexp (l - q) ≤ rexp M - M + l
    have A : exp (l-q) ≤ exp l := exp_le_exp.2 (by linarith)
    have B : exp l-l ≤ exp |l|-|l| := by
      rcases le_total 0 l with k | k
      --> k : 0 ≤ l
      · rw [abs_of_nonneg k]
      --> k : l ≤ 0
      · have := self_le_sinh_iff.2 (neg_nonneg.2 k); rw [sinh_eq, neg_neg] at this; rw [abs_of_nonpos k]; /-> this : -l ≤ (rexp (-l) - rexp l) / 2  ⊢ rexp l - l ≤ rexp (-l) - -l -/ linarith
    have C := mul_le_mul_of_nonneg_right (add_one_le_exp (M-|l|)) (exp_pos |l|).le
    --> C : (M - |l| + 1) * rexp |l| ≤ rexp (M - |l|) * rexp |l|
    rw [← exp_add, sub_add_cancel] at C
    --> C : (M - |l| + 1) * rexp |l| ≤ rexp M
    linarith [mul_le_mul_of_nonneg_left (one_le_exp (abs_nonneg l)) (sub_nonneg.2 L)]
  --> s : ¬0 < P 0  ⊢ … ≤ … * (1 - 3 * P 1 * h * h + l)
  · exact mul_le_mul_of_nonpos_left (by linarith [add_one_le_exp (l-q)]) (mul_nonpos_of_nonpos_of_nonneg (not_lt.1 s) (exp_pos _).le)
lemma bxb {t} (H : ∀ j ∈ range (nt t), 0 < tf t j 1 ∧ 0 ≤ rad t j) {p x y z h} (b : InB p x y z h) : ∑ j ∈ range (nt t), ga (tf t j) p ≤ bx t x y z h := by
  have k (s : Finset ℕ) (F V A B C : Vc) (e : ∀ j ∈ s, F j ≤ V j+2*((p 0-x)*A j+(p 1-y)*B j+(p 2-z)*C j)) :
      ∑ j ∈ s, F j ≤ ∑ j ∈ s, V j+2*h*(|∑ j ∈ s, A j|+|∑ j ∈ s, B j|+|∑ j ∈ s, C j|) := by
    have m {u : ℝ} (a : |u| ≤ h) (v : ℝ) : u*v ≤ h*|v| := (le_abs_self _).trans (by rw [abs_mul]; /-> u : ℝ;  a : |u| ≤ h;  v : ℝ  ⊢ |u| * |v| ≤ h * |v| -/ gcongr)
    refine (sum_le_sum e).trans ?_; simp only [sum_add_distrib, ← mul_sum]
    --> ⊢ ∑ x ∈ s, V x + 2 * ((p.ofLp 0 - x) * ∑ i ∈ s, A i + (p.ofLp 1 - y) * ∑ i ∈ s, B i + (p.ofLp 2 - z) * ∑ i ∈ s, C i) ≤ ∑ x ∈ s, V x + 2 * h * (|∑ i ∈ s, A i| + |∑ i ∈ s, B i| + |∑ i ∈ s, C i|)
    linarith [m b.1 (∑ j ∈ s, A j), m b.2.1 (∑ j ∈ s, B j), m b.2.2 (∑ j ∈ s, C j)]
  simp only [bx]; apply k; intro j hj
  --> j : ℕ;  hj : j ∈ range (nt t)  ⊢ (long)
  have f := @farb t j p (H j hj).1 (H j hj).2
  --> f : ∀ (k : Fin 3), p.ofLp k < tlo t j (↑k + 2) ∨ thi t j (↑k + 2) < p.ofLp k → ga (tf t j) p ≤ fv t j
  --> ⊢ (long)
  by_cases c : x+h < tlo t j 2 ∨ thi t j 2 < x-h ∨ y+h < tlo t j 3 ∨ thi t j 3 < y-h ∨ z+h < tlo t j 4 ∨ thi t j 4 < z-h
  --> c : x + h < tlo t j 2 ∨ thi t j 2 < x - h ∨ y + h < tlo t j 3 ∨ thi t j 3 < y - h ∨ z + h < tlo t j 4 ∨ thi t j 4 < z - h
  --> ⊢ (long)
  · simp only [c, if_true, Nat.cast_zero, mul_zero, add_zero]
    --> ⊢ ga (tf t j) p ≤ fv t j
    simp only [InB, abs_le] at b
    --> b : (-h ≤ p.ofLp 0 - x ∧ p.ofLp 0 - x ≤ h) ∧ (-h ≤ p.ofLp 1 - y ∧ p.ofLp 1 - y ≤ h) ∧ -h ≤ p.ofLp 2 - z ∧ p.ofLp 2 - z ≤ h
    have f0 : p 0 < tlo t j 2 ∨ thi t j 2 < p 0 → _ := f 0
    --> f0 : p.ofLp 0 < tlo t j 2 ∨ thi t j 2 < p.ofLp 0 → ga (tf t j) p ≤ fv t j
    have f1 : p 1 < tlo t j 3 ∨ thi t j 3 < p 1 → _ := f 1
    --> f1 : p.ofLp 1 < tlo t j 3 ∨ thi t j 3 < p.ofLp 1 → ga (tf t j) p ≤ fv t j
    have f2 : p 2 < tlo t j 4 ∨ thi t j 4 < p 2 → _ := f 2
    --> f2 : p.ofLp 2 < tlo t j 4 ∨ thi t j 4 < p.ofLp 2 → ga (tf t j) p ≤ fv t j
    rcases c with c | c | c | c | c | c
    --> c : x + h < tlo t j 2
    exacts [f0 (.inl (by linarith)), f0 (.inr (by linarith)), f1 (.inl (by linarith)), f1 (.inr (by linarith)), f2 (.inl (by linarith)), f2 (.inr (by linarith))]
  --> c : ¬(x + h < tlo t j 2 ∨ thi t j 2 < x - h ∨ y + h < tlo t j 3 ∨ thi t j 3 < y - h ∨ z + h < tlo t j 4 ∨ thi t j 4 < z - h)
  --> ⊢ (long)
  · simp only [c, if_false, one_ne_zero]; have := nearb (H j hj).1 b; simp only [ap] at this; /-> this : ga (tf t j) p ≤ tf t j 0 * rexp (-tf t j 1 * (sqr (x - tf t j 2) + sqr (y - tf t j 3) + sqr (z - tf t j 4))) * (nval (tf t j 0) (tf t j 1) (tf t j 2) (tf t j 3) (tf t j 4) x y z h + 2 * tf t j 1 * ((tf t j 2 - x) * (p.ofLp 0 - x) + (tf t j 3 - y) * (p.ofLp 1 - y) + (tf t j 4 - z) * (p.ofLp 2 - z)))  ⊢ (long) -/ linear_combination this
lemma octb {t} (H : ∀ j ∈ range (nt t), 0 < tf t j 1 ∧ 0 ≤ rad t j) (p d) : ∀ x y z h, oct d t x y z h = 0 → InB p x y z h → ∑ j ∈ range (nt t), ga (tf t j) p ≤ tg t := by
  induction d with
  --> ⊢ ∀ (x y z h : ℝ), oct 0 t x y z h = 0 → InB p x y z h → ∑ j ∈ range (nt t), ga (tf t j) p ≤ tg t
  | zero => intro x y z h e; rw [oct] at e; /-> x y z h : ℝ;  e : (if 0 = 0 then 1 else if bx t x y z h < tg t then 0 else ∑ i ∈ range 2, ∑ j ∈ range 2, ∑ k ∈ range 2, oct (0 - 1) t (mid 2 i x h) (mid 2 j y h) (mid 2 k z h) (h / 2)) = 0 -/ simp at e
  | succ d ih =>
    --> ih : ∀ (x y z h : ℝ), oct d t x y z h = 0 → InB p x y z h → ∑ j ∈ range (nt t), ga (tf t j) p ≤ tg t
    --> ⊢ ∀ (x y z h : ℝ), oct (d + 1) t x y z h = 0 → InB p x y z h → ∑ j ∈ range (nt t), ga (tf t j) p ≤ tg t
    intro x y z h e b; rw [oct, if_neg (by omega)] at e; split_ifs at e with c
    --> x y z h : ℝ;  b : InB p x y z h;  c : bx t x y z h < tg t;  e : 0 = 0
    · exact (bxb H b).trans c.le
    --> x y z h : ℝ;  b : InB p x y z h;  c : ¬bx t x y z h < tg t
    --> e : ∑ i ∈ range 2, ∑ j ∈ range 2, ∑ k ∈ range 2, oct (d + 1 - 1) t (mid 2 i x h) (mid 2 j y h) (mid 2 k z h) (h / 2) = 0
    obtain ⟨i, hi, A⟩ := spl two_pos b.1; obtain ⟨j, hj, B⟩ := spl two_pos b.2.1; obtain ⟨k, hk, C⟩ := spl two_pos b.2.2
    --> i : ℕ;  hi : i ∈ range 2;  A : |p.ofLp 0 - mid 2 i x h| ≤ h / ↑2;  j : ℕ;  hj : j ∈ range 2
    --> B : |p.ofLp 1 - mid 2 j y h| ≤ h / ↑2;  k : ℕ;  hk : k ∈ range 2
    --> C : |p.ofLp 2 - mid 2 k z h| ≤ h / ↑2
    simp only [sum_eq_zero_iff] at e
    --> e : ∀ i ∈ range 2, ∀ i_1 ∈ range 2, ∀ i_2 ∈ range 2, oct (d + 1 - 1) t (mid 2 i x h) (mid 2 i_1 y h) (mid 2 i_2 z h) (h / 2) = 0
    exact ih _ _ _ _ (e i hi j hj k hk) ⟨A, B, C⟩
lemma vpos (h : Po.Facts) : ∀ j ∈ range nv, 0 < vV j 1 := fun j hj => (rg_ h.2.1 j hj).2
lemma ptw (h : Po.Facts) (t) (ht : t ∈ range 2) (p : Space) : ∑ j ∈ range (nt t), ga (tf t j) p ≤ tg t := by
  have v := vpos h
  --> v : ∀ j ∈ range nv, 0 < vV j 1
  obtain ⟨-,-,-,c,-,f,o,-⟩ := h
  --> c : ∀ j < nc, 0 < cel j 0 ∧ 0 < cel j 1
  --> f : ∀ t < 2, ∑ j ∈ range (nt t), fv t j < tg t ∧ ∀ j < nt t, 0 ≤ rad t j ∧ ∀ k < 3, -LL < tlo t j (k + 2) ∧ thi t j (k + 2) < LL
  --> o : ∀ t < 2, ∀ p < 1000, oct 40 t (mid 10 (p % 10) 0 LL) (mid 10 (p / 10 % 10) 0 LL) (mid 10 (p / 100) 0 LL) (LL / 10) = 0
  obtain ⟨f, g⟩ := rg_ f t ht
  --> f : ∑ j ∈ range (nt t), fv t j < tg t
  --> g : ∀ j < nt t, 0 ≤ rad t j ∧ ∀ k < 3, -LL < tlo t j (k + 2) ∧ thi t j (k + 2) < LL
  have H : ∀ j ∈ range (nt t), 0 < tf t j 1 ∧ 0 ≤ rad t j := fun j hj => by
    --> j : ℕ;  hj : j ∈ range (nt t)  ⊢ 0 < tf t j 1 ∧ 0 ≤ rad t j
    refine ⟨?_, (rg_ g j hj).1⟩; simp only [tf, one_ne_zero, if_false]; split_ifs with k
    --> k : j < nc  ⊢ 0 < cel j 1
    · exact (c j k).2
    --> k : ¬j < nc  ⊢ 0 < vV (j - nc) 1
    · apply v; simp only [nt, mem_range] at hj ⊢; /-> hj : j < if t = 0 then nc else nc + nv  ⊢ j - nc < nv -/ split_ifs at hj <;> omega
  by_cases b : ∀ k, |p k-0| ≤ LL
  --> b : ∀ (k : Fin 3), |p.ofLp k - 0| ≤ LL
  · choose I a b using fun k => spl (n := 10) (by simp) (b k)
    --> I : Fin 3 → ℕ;  a : ∀ (k : Fin 3), I k ∈ range 10
    --> b : ∀ (k : Fin 3), |p.ofLp k - mid 10 (I k) 0 LL| ≤ LL / ↑10
    simp only [mem_range] at a; have := a 0; have := a 1; have := a 2
    --> a : ∀ (k : Fin 3), I k < 10;  this✝¹ : I 0 < 10;  this✝ : I 1 < 10;  this : I 2 < 10
    obtain ⟨q, hq, x, y, z⟩ : ∃ q < 1000, q%10 = I 0 ∧ q/10%10 = I 1 ∧ q/100 = I 2 := ⟨I 0+10*I 1+100*I 2, by omega⟩
    refine octb H p _ _ _ _ _ (rg_ o t ht q hq) ?_
    --> ⊢ InB p (mid 10 (q % 10) 0 LL) (mid 10 (q / 10 % 10) 0 LL) (mid 10 (q / 100) 0 LL) (LL / 10)
    rw [x, y, z]; /-> ⊢ InB p (mid 10 (I 0) 0 LL) (mid 10 (I 1) 0 LL) (mid 10 (I 2) 0 LL) (LL / 10) -/ exact ⟨b 0, b 1, b 2⟩
  --> b : ¬∀ (k : Fin 3), |p.ofLp k - 0| ≤ LL
  simp only [not_forall, not_le, sub_zero, lt_abs] at b; obtain ⟨k, b⟩ := b
  --> k : Fin 3;  b : LL < p.ofLp k ∨ LL < -p.ofLp k
  refine (sum_le_sum fun j hj => farb (H j hj).1 (H j hj).2 k ?_).trans f.le
  --> j : ℕ;  hj : j ∈ range (nt t)  ⊢ p.ofLp k < tlo t j (↑k + 2) ∨ thi t j (↑k + 2) < p.ofLp k
  have := (rg_ g j hj).2 k k.2
  --> this : -LL < tlo t j (↑k + 2) ∧ thi t j (↑k + 2) < LL
  exact b.symm.imp (fun _ => by linarith) fun _ => by linarith
lemma scs {w} (k : 0 < w) (r) : sc w (r^2) = softCoulomb (√w)⁻¹ r := by
  rw [scb k, softCoulomb_eq_boys, inv_pow, sq_sqrt k.le, inv_mul_eq_div]; ring
lemma radb (h : Po.Facts) (a) (ha : a ∈ range 6) {r : ℝ} (hr : 0 < r) : nuc a 0*(1/r) ≤ rr a r+de*(1/r^2) := by
  obtain ⟨⟨d,e,-⟩,v,s,-,⟨z,m⟩,-⟩ := h
  --> d : 0 < de;  e : 0 < e0;  v : ∀ j < nv, 0 ≤ vv j 0 ∧ 0 < vv j 1
  --> s : ∀ j < ns, 0 ≤ sg j 0 ∧ 0 < sg j 1 ∧ ssite j < 6;  z : rv 0 ≤ 0
  --> m : ∀ a < 6, nuc a 0 ≤ e0 * rv nq ∧ ∀ i < nq, nuc a 0 - de / rv (i + 1) ≤ rv i * rr a (rv (i + 1))
  obtain ⟨l, m⟩ := rg_ m a ha
  --> l : nuc a 0 ≤ e0 * rv nq;  m : ∀ i < nq, nuc a 0 - de / rv (i + 1) ≤ rv i * rr a (rv (i + 1))
  have lo (r) : e0 ≤ rr a r := by
    rw [rr, add_assoc]; refine le_add_of_nonneg_right (add_nonneg (sum_nonneg fun j hj => ?_) (sum_nonneg fun j hj => ?_))
    --> j : ℕ;  hj : j ∈ range nv  ⊢ 0 ≤ if vsite j = a then vv j 0 * rexp (-vv j 1 * r ^ 2) else 0
    · have := (rg_ v j hj).1; /-> this : 0 ≤ vv j 0 -/ positivity
    --> j : ℕ;  hj : j ∈ range ns
    --> ⊢ 0 ≤ if ssite j = a then sg j 0 * cub (PI / sg j 1) * sc (1 / sg j 1) (r ^ 2) else 0
    · obtain ⟨a, b, -⟩ := rg_ s j hj; rw [scb (by positivity), cub, PI]; have := boys_nonneg 0 (r^2/(1/sg j 1)); /-> ha : a✝ ∈ range 6;  l : nuc a✝ 0 ≤ e0 * rv nq;  m : ∀ i < nq, nuc a✝ 0 - de / rv (i + 1) ≤ rv i * rr a✝ (rv (i + 1));  a : 0 ≤ sg j 0;  b : 0 < sg j 1;  this : 0 ≤ boys 0 (r ^ 2 / (1 / sg j 1))  ⊢ 0 ≤ if ssite j = a✝ then sg j 0 * (π / sg j 1 * √(π / sg j 1)) * (2 / √π / √(1 / sg j 1) * boys 0 (r ^ 2 / (1 / sg j 1))) else 0 -/ positivity
  suffices nuc a 0-de/r ≤ r*rr a r by field_simp at this ⊢; /-> this : nuc a 0 * r - de ≤ r ^ 2 * rr a r  ⊢ nuc a 0 * r ≤ r ^ 2 * rr a r + de -/ linarith
  rcases cover rv nq (z.trans hr.le) with k | ⟨i, hi, k, k'⟩
  --> k : rv nq ≤ r
  · have := div_pos d hr; /-> this : 0 < de / r -/ nlinarith [lo r]
  --> i : ℕ;  hi : i ∈ range nq;  k : rv i ≤ r;  k' : r ≤ rv (i + 1)
  have : de/rv (i+1) ≤ de/r := by gcongr
  refine le_trans (by linarith [rg_ m i hi]) (mul_le_mul k (?_ : rr a (rv (i+1)) ≤ _) (e.le.trans (lo _)) hr.le)
  --> ⊢ rr a (rv (i + 1)) ≤ rr a r
  refine add_le_add (add_le_add le_rfl (sum_le_sum fun j hj => ?_)) (sum_le_sum fun j hj => ?_) <;> split_ifs <;> try exact le_rfl
  --> j : ℕ;  hj : j ∈ range nv;  h✝ : vsite j = a
  --> ⊢ vv j 0 * rexp (-vv j 1 * rv (i + 1) ^ 2) ≤ vv j 0 * rexp (-vv j 1 * r ^ 2)
  · obtain ⟨a, b⟩ := rg_ v j hj; simp only [neg_mul]; /-> ha : a✝ ∈ range 6;  l : nuc a✝ 0 ≤ e0 * rv nq;  m : ∀ i < nq, nuc a✝ 0 - de / rv (i + 1) ≤ rv i * rr a✝ (rv (i + 1));  lo : ∀ (r : ℝ), e0 ≤ rr a✝ r;  h✝ : vsite j = a✝;  a : 0 ≤ vv j 0;  b : 0 < vv j 1  ⊢ vv j 0 * rexp (-(vv j 1 * rv (i + 1) ^ 2)) ≤ vv j 0 * rexp (-(vv j 1 * r ^ 2)) -/ gcongr
  --> j : ℕ;  hj : j ∈ range ns;  h✝ : ssite j = a
  --> ⊢ sg j 0 * cub (PI / sg j 1) * sc (1 / sg j 1) (rv (i + 1) ^ 2) ≤ sg j 0 * cub (PI / sg j 1) * sc (1 / sg j 1) (r ^ 2)
  · obtain ⟨a, b, -⟩ := rg_ s j hj; rw [scb (by positivity), scb (by positivity), cub, PI]
    --> ha : a✝ ∈ range 6;  l : nuc a✝ 0 ≤ e0 * rv nq
    --> m : ∀ i < nq, nuc a✝ 0 - de / rv (i + 1) ≤ rv i * rr a✝ (rv (i + 1));  lo : ∀ (r : ℝ), e0 ≤ rr a✝ r
    --> h✝ : ssite j = a✝;  a : 0 ≤ sg j 0;  b : 0 < sg j 1
    --> ⊢ sg j 0 * (π / sg j 1 * √(π / sg j 1)) * (2 / √π / √(1 / sg j 1) * boys 0 (rv (i + 1) ^ 2 / (1 / sg j 1))) ≤ sg j 0 * (π / sg j 1 * √(π / sg j 1)) * (2 / √π / √(1 / sg j 1) * boys 0 (r ^ 2 / (1 / sg j 1)))
    gcongr _*(_*?_); apply boys_antitone; /-> ⊢ r ^ 2 / (1 / sg j 1) ≤ rv (i + 1) ^ 2 / (1 / sg j 1) -/ gcongr
lemma elec (h : Po.Facts) {n : Fn} (N : Nice n) : eP-∑ j ∈ range nv, ip (ga (vV j)) n-12*e0*(∫ x, n x)-2*de*∑ a ∈ range 6, ip (hwt (ctr (nuc a))) n ≤ enn-2*ip Vn n+2*dp n n ∨ ∃ x, n x < 0 := by
  refine or_iff_not_imp_right.2 fun n0 => ?_
  --> n0 : ¬∃ x, n x < 0
  --> ⊢ (eP - ∑ j ∈ range nv, ip (ga (vV j)) n - 12 * e0 * ∫ (x : Space), n x) - 2 * de * ∑ a ∈ range 6, ip (hwt (ctr (nuc a))) n ≤ enn - 2 * ip Vn n + 2 * dp n n
  simp only [not_exists, not_lt] at n0
  --> n0 : ∀ (x : Space), 0 ≤ n x
  have R := radb h; have vp := vpos h
  --> R : ∀ a ∈ range 6, ∀ {r : ℝ}, 0 < r → nuc a 0 * (1 / r) ≤ rr a r + de * (1 / r ^ 2)
  --> vp : ∀ j ∈ range nv, 0 < vV j 1
  obtain ⟨-,v,s,-⟩ := h
  --> v : ∀ j < nv, 0 ≤ vv j 0 ∧ 0 < vv j 1;  s : ∀ j < ns, 0 ≤ sg j 0 ∧ 0 < sg j 1 ∧ ssite j < 6
  have sp : ∀ j ∈ range ns, 0 < sG j 1 := fun j hj => (rg_ s j hj).2.1
  have up : ∀ j ∈ range nv, 0 < vS j 1 := vp
  have sn := fun j hj => ng (sp j hj); have un := fun j hj => ng (up j hj)
  --> sn : ∀ j ∈ range ns, Nice (ga (sG j));  un : ∀ j ∈ range nv, Nice (ga (vS j))
  have S := Nice.sum sn; have U := Nice.sum un
  --> S : Nice fun x => ∑ i ∈ range ns, ga (sG i) x;  U : Nice fun x => ∑ i ∈ range nv, ga (vS i) x
  have D := dual (U.sm (1/(4*π))) (S.l2 N 1 (-2))
  --> D : 2 * ip (fun x => 1 / (4 * π) * ∑ i ∈ range nv, ga (vS i) x) (l2 1 (-2) (fun x => ∑ i ∈ range ns, ga (sG i) x) n) ≤ (kp (fun x => 1 / (4 * π) * ∑ i ∈ range nv, ga (vS i) x) fun x => 1 / (4 * π) * ∑ i ∈ range nv, ga (vS i) x) + 1 / (4 * π) * dp (l2 1 (-2) (fun x => ∑ i ∈ range ns, ga (sG i) x) n) (l2 1 (-2) (fun x => ∑ i ∈ range ns, ga (sG i) x) n)
  rw [bi.sm, bk.sm, bk.sr, bi.r S N U, bd.q S N, bi.ss un sn, bk.ss un un, bd.ss sn sn, bi.sl un N, bd.sy _ n, bd.rs sn N,
    sum_congr rfl fun i hi => sum_congr rfl fun j hj => iov (up i hi) (sp j hj),
    sum_congr rfl fun i hi => sum_congr rfl fun j hj => iki (up i hi) (up j hj),
    sum_congr rfl fun i hi => sum_congr rfl fun j hj => ico (sp i hi) (sp j hj)] at D
  --> D : 2 * (1 / (4 * π) * (1 * ∑ i ∈ range nv, ∑ j ∈ range ns, OV (vS i) (sG j) + -2 * ∑ i ∈ range nv, ip (ga (vS i)) n)) ≤ 1 / (4 * π) * (1 / (4 * π) * ∑ i ∈ range nv, ∑ j ∈ range nv, KI (vS i) (vS j)) + 1 / (4 * π) * (1 ^ 2 * ∑ i ∈ range ns, ∑ j ∈ range ns, CO (sG i) (sG j) + 2 * 1 * -2 * ∑ i ∈ range ns, dp n (ga (sG i)) + (-2) ^ 2 * dp n n)
  have W {V} (w : Weight V) : HI (fun x => V x*n x) (ip V n) := ⟨by have := N.t; fun_prop, rfl⟩
  have A := (W wVn).le (((((HI.sum fun j hj => hi_ (ng (vp j hj)) N).sm (1/2)).sub (HI.sum fun j hj => hi_ (un j hj) N)).add (HI.sum fun j hj => hd_ N (sn j hj))).add
    ((HI.sm ⟨N.t.integrable, rfl⟩ (6*e0)).add ((HI.sum (s := range 6) fun a _ => W (whw (ctr (nuc a)))).sm de))) (by
    --> ⊢ ∀ᵐ (x : Space), Vn x * n x ≤ (1 / 2 * ∑ i ∈ range nv, ga (vV i) x * n x - ∑ i ∈ range nv, ga (vS i) x * n x + ∑ i ∈ range ns, n x * ∫ (y : Space), 1 / ‖y - x‖ * ga (sG i) y) + (6 * e0 * n x + de * ∑ i ∈ range 6, hwt (ctr (nuc i)) x * n x)
    filter_upwards [ae_all_iff.2 fun a => volume.ae_ne (ctr (nuc a))] with x hx
    --> x : Space;  hx : ∀ (i : ℕ), x ≠ ctr (nuc i)
    have A : Vn x ≤ _ := sum_le_sum fun a ha => R a ha (norm_sub_pos_iff.2 (hx a))
    --> A : Vn x ≤ ∑ i ∈ range 6, (rr i ‖x - ctr (nuc i)‖ + de * (1 / ‖x - ctr (nuc i)‖ ^ 2))
    simp only [rr, sum_add_distrib, ← mul_sum, sum_const, card_range, nsmul_eq_mul, Nat.cast_zero, Nat.cast_ofNat, sum_comm (s := range 6), sum_ite_eq] at A
    --> A : Vn x ≤ ((6 * e0 + ∑ x_1 ∈ range nv, if vsite x_1 ∈ range 6 then vv x_1 0 * rexp (-vv x_1 1 * ‖x - ctr (nuc (vsite x_1))‖ ^ 2) else 0) + ∑ x_1 ∈ range ns, if ssite x_1 ∈ range 6 then sg x_1 0 * cub (PI / sg x_1 1) * sc (1 / sg x_1 1) (‖x - ctr (nuc (ssite x_1))‖ ^ 2) else 0) + de * ∑ i ∈ range 6, 1 / ‖x - ctr (nuc i)‖ ^ 2
    have B : ∑ j ∈ range nv, (if vsite j ∈ range 6 then vv j 0*exp (-vv j 1*‖x-ctr (nuc (vsite j))‖^2) else 0) ≤ 1/2*∑ j ∈ range nv, ga (vV j) x-∑ j ∈ range nv, ga (vS j) x := by
      rw [mul_sum, ← sum_sub_distrib]; refine sum_le_sum fun j hj => ?_
      --> j : ℕ;  hj : j ∈ range nv  ⊢ (if vsite j ∈ range 6 then … else 0) ≤ 1 / 2 * ga (vV j) x - ga (vS j) x
      rw [show 1/2*ga (vV j) x-ga (vS j) x = vv j 0*exp (-vv j 1*‖x-ctr (vV j)‖^2) by
        change 1/2*(2*(vv j 0+vv j 5)*exp (-vv j 1*‖x-ctr (vV j)‖^2))-vv j 5*exp (-vv j 1*‖x-ctr (vV j)‖^2) = _; /-> ⊢ 1 / 2 * (2 * (vv j 0 + vv j 5) * …) - vv j 5 * rexp (-vv j 1 * ‖x - ctr (vV j)‖ ^ 2) = vv j 0 * rexp (-vv j 1 * ‖x - ctr (vV j)‖ ^ 2) -/ ring]
      --> ⊢ … ≤ vv j 0 * rexp (-vv j 1 * ‖x - ctr (vV j)‖ ^ 2)
      split_ifs with c
      --> c : vsite j ∈ range 6
      --> ⊢ vv j 0 * rexp (-vv j 1 * ‖x - ctr (nuc (vsite j))‖ ^ 2) ≤ vv j 0 * rexp (-vv j 1 * ‖x - ctr (vV j)‖ ^ 2)
      · simp [ctr, vV, mem_range.1 c]
      --> c : vsite j ∉ range 6  ⊢ 0 ≤ vv j 0 * rexp (-vv j 1 * ‖x - ctr (vV j)‖ ^ 2)
      · have := (rg_ v j hj).1; positivity
    have C : ∑ j ∈ range ns, (if ssite j ∈ range 6 then sg j 0*cub (PI/sg j 1)*sc (1/sg j 1) (‖x-ctr (nuc (ssite j))‖^2) else 0) = ∑ j ∈ range ns, ∫ y, 1/‖y-x‖*ga (sG j) y :=
      sum_congr rfl fun j hj => by rw [if_pos (mem_range.2 (rg_ s j hj).2.2), pot (sp j hj), norm_sub_rev]; /-> j : ℕ;  hj : j ∈ range ns  ⊢ sg j 0 * cub (PI / sg j 1) * sc (1 / sg j 1) (‖ctr (nuc (ssite j)) - x‖ ^ 2) = ma (sG j) * sc (1 / sG j 1) (‖ctr (sG j) - x‖ ^ 2) -/ rfl
    rw [C] at A
    --> A : Vn x ≤ (… + ∑ j ∈ range ns, ∫ (y : Space), 1 / ‖y - x‖ * ga (sG j) y) + …
    simp only [← sum_mul, ← mul_sum, hwt]
    --> ⊢ Vn x * n x ≤ (1 / 2 * ((∑ i ∈ range nv, ga (vV i) x) * n x) - (∑ i ∈ range nv, ga (vS i) x) * n x + n x * ∑ i ∈ range ns, …) + (6 * e0 * n x + de * ((∑ i ∈ range 6, 1 / ‖x - ctr (nuc i)‖ ^ 2) * n x))
    linear_combination mul_le_mul_of_nonneg_right (add_le_add A B) (n0 x))
  --> A : ip Vn n ≤ 1 / 2 * ∑ i ∈ range nv, ip (ga (vV i)) n - ∑ i ∈ range nv, ip (ga (vS i)) n + ∑ i ∈ range ns, dp n (ga (sG i)) + ((6 * e0 * ∫ (x : Space), n x) + de * ∑ i ∈ range 6, ip (hwt (ctr (nuc i))) n)
  rw [show eP = enn-(∑ i ∈ range ns, ∑ j ∈ range ns, CO (sG i) (sG j))/2+∑ i ∈ range nv, ∑ j ∈ range ns, OV (vS i) (sG j)-(∑ i ∈ range nv, ∑ j ∈ range nv, KI (vS i) (vS j))/(8*π) from rfl]
  --> ⊢ (enn - (∑ i ∈ range ns, ∑ j ∈ range ns, CO (sG i) (sG j)) / 2 + ∑ i ∈ range nv, ∑ j ∈ range ns, OV (vS i) (sG j) - (∑ i ∈ range nv, ∑ j ∈ range nv, KI (vS i) (vS j)) / (8 * π) - ∑ j ∈ range nv, ip (ga (vV j)) n - 12 * e0 * ∫ (x : Space), n x) - … ≤ enn - 2 * ip Vn n + 2 * dp n n
  rw [mul_left_comm, ← mul_add] at D
  --> D : 1 / (4 * π) * (2 * …) ≤ 1 / (4 * π) * (1 / (4 * π) * … + …)
  linear_combination 2*A+(1/2)*le_of_mul_le_mul_left D (by positivity)
end MM
end
end

-- Module Pb
def Pb.Facts : Prop :=
  (((0 : ℝ) < Numerics.«cQ») ∧ (∀ «a» : ℕ, «a» < Numerics.«n2» → ((0 : ℝ) ≤ (Numerics.«vV» (Numerics.«n1» + «a») (0 : ℕ))))) ∧
  (Numerics.psd Numerics.«nb» fun «i» «j» : ℕ => ((Numerics.«bT» «i» «j») - (if («i» = «j») then (0.000000000001 : ℝ) else ((0 : ℝ))))) ∧
  (Numerics.psd Numerics.«nc» fun «i» «j» : ℕ => ((Numerics.«cA» «i» «j») + (∑ «k» ∈ Finset.range Numerics.«nb», ((Numerics.«cZ» «i» «k») * (Numerics.«cU» «k» «j»))))) ∧
  (Numerics.psd (Numerics.«nb» + Numerics.«nb») fun «i» «j» : ℕ => (Numerics.«big» «i» «j»)) ∧
  True
section
noncomputable section
namespace MM
open QM Real Finset Filter Topology Numerics
def bl (M : ℕ → Vc) (a b : Vc) := ∑ i ∈ range nb, ∑ j ∈ range nb, a i*M i j*b j
lemma mvmv (n m) (A B : ℕ → Vc) (w) : mv m (fun i j => ∑ k ∈ range n, A i k*B k j) w = mv n A (mv m B w) := by
  ext i; simp only [mv, sum_mul, mul_sum, mul_assoc]; exact sum_comm
lemma qcg (m) (M P Q : ℕ → Vc) (w) : quad m (fun i j => ∑ k ∈ range nb, P k i*∑ l ∈ range nb, M k l*Q l j) w = bl M (mv m P w) (mv m Q w) := by
  simp only [mul_sum, quad_sum]; refine sum_congr rfl fun k _ => sum_congr rfl fun l _ => ?_
  --> k : ℕ;  x✝¹ : k ∈ range nb;  l : ℕ;  x✝ : l ∈ range nb
  --> ⊢ quad m (fun i j => P k i * (M k l * Q l j)) w = mv m P w k * M k l * mv m Q w l
  rw [mv, mv, sum_mul, sum_mul_sum, quad]; congr! 2; /-> a✝¹ : x✝¹ ∈ range m;  a✝ : x✝ ∈ range m  ⊢ w x✝¹ * (P k x✝¹ * (M k l * Q l x✝)) * w x✝ = P k x✝¹ * w x✝¹ * M k l * (Q l x✝ * w x✝) -/ ring
def V1 : Fn := fun x => ∑ a ∈ range (n1+1), ga (v1 a) x
def V2 : Fn := fun x => ∑ a ∈ range n2, ga (vV (n1+a)) x
lemma V1e (x) : V1 x = ∑ a ∈ range n1, ga (vV a) x-eta := by
  rw [V1, sum_range_succ, sub_eq_add_neg]; congr 1
  --> ⊢ ∑ x_1 ∈ range n1, ga (v1 x_1) x = ∑ a ∈ range n1, ga (vV a) x
  · exact sum_congr rfl fun j hj => by unfold v1; /-> j : ℕ;  hj : j ∈ range n1  ⊢ ga (fun k => if j < n1 then vV j k else if k = 0 then -eta else 0) x = ga (vV j) x -/ simp only [mem_range.1 hj, if_true]
  --> ⊢ ga (v1 n1) x = -eta
  · simp [ga, v1]
section
variable (A : Pa.Facts) (O : Po.Facts) (F : Pb.Facts)
include A in
lemma nB : ∀ i ∈ range nb, Nice (ga (bB i)) := fun i hi => ng (rg_ A.2.1 i hi)
include A in
lemma nchi (a) : Nice (chi a) := .lc (nB A) a
lemma blc {B} (b : Bil B) {u v : ℕ → Fn} (hu : ∀ i ∈ range nb, Nice (u i)) (hv : ∀ i ∈ range nb, Nice (v i)) {M : ℕ → Vc}
    (e : ∀ i ∈ range nb, ∀ j ∈ range nb, B (u i) (v j) = M i j) (c d) : B (lc (range nb) u c) (lc (range nb) v d) = bl M c d := by
  rw [b.cc hu hv]; /-> ⊢ ∑ i ∈ range nb, ∑ j ∈ range nb, c i * B (u i) (v j) * d j = bl M c d -/ exact sum_congr rfl fun i hi => sum_congr rfl fun j hj => by rw [e i hi j hj]
include A in
lemma kT (a b) : kp (chi a) (chi b) = bl bT a b := blc bk (nB A) (nB A) (fun i hi j hj => iki (rg_ A.2.1 i hi) (rg_ A.2.1 j hj)) _ _
include A F in
lemma solveT (r : Vc) : ∃ a, ∀ i ∈ range nb, kp (chi a) (ga (bB i)) = r i := by
  let ex : (Fin nb → ℝ) → Vc := fun a i => if h : i < nb then a ⟨i, h⟩ else 0
  let M : Matrix (Fin nb) (Fin nb) ℝ := .of fun i j => kp (ga (bB j)) (ga (bB i))
  have e (a) (i : Fin nb) : kp (chi (ex a)) (ga (bB i)) = M.mulVecLin a i := by
    rw [chi, bk.ll (nB A) (nB A i (mem_range.2 i.2)), sum_range]; /-> ⊢ ∑ i_1, ex a ↑i_1 * kp (ga (bB ↑i_1)) (ga (bB ↑i)) = M.mulVecLin a i -/ simp [ex, M, Matrix.mulVec, dotProduct, mul_comm]
  have inj : Function.Injective M.mulVecLin := (injective_iff_map_eq_zero _).2 fun a h => by
    --> a : Fin nb → ℝ;  h : M.mulVecLin a = 0  ⊢ a = 0
    have z : quad nb bT (ex a) = 0 := (kT A _ _).symm.trans <| (bk.lr (nB A) (nchi A _) _).trans (by rw [sum_range]; simp only [e, h]; /-> ⊢ ∑ x, ex a ↑x * 0 x = 0 -/ simp)
    have q := quad_le F.2.1 (ex a)
    --> q : quad nb (fun i j => if i = j then 1e-12 else 0) (ex a) ≤ quad nb bT (ex a)
    rw [z] at q; simp only [quad, sum_range, Fin.val_inj] at q; simp [ex] at q
    --> q : ∑ x, a x * 1e-12 * a x ≤ 0
    ext i
    --> i : Fin nb  ⊢ a i = 0 i
    have := (single_le_sum (fun i _ => by nlinarith [sq_nonneg (a i)]) (mem_univ i)).trans q
    --> this : a i * 1e-12 * a i ≤ 0
    change a i = 0; nlinarith
  obtain ⟨a, h⟩ := LinearMap.surjective_of_injective inj fun i => r i
  --> a : Fin nb → ℝ;  h : M.mulVecLin a = fun i => r ↑i
  exact ⟨ex a, fun i hi => by rw [e a ⟨i, mem_range.1 hi⟩, h]⟩
include A F in
lemma proj {f} (hf : Nice f) : ∃ a g, Nice g ∧ f = l2 1 1 (chi a) g ∧ ∀ u, kp g (chi u) = 0 := by
  obtain ⟨a, h⟩ := solveT A F fun i => kp f (ga (bB i))
  --> a : ℕ → ℝ;  h : ∀ i ∈ range nb, kp (chi a) (ga (bB i)) = kp f (ga (bB i))
  have N := hf.l2 (nchi A a) 1 (-1)
  --> N : Nice (l2 1 (-1) f (chi a))
  refine ⟨a, _, N, by ext; simp [l2], fun u => (bk.lr (nB A) N _).trans (sum_eq_zero fun i hi => ?_)⟩
  --> u : ℕ → ℝ;  i : ℕ;  hi : i ∈ range nb  ⊢ u i * kp (l2 1 (-1) f (chi a)) (ga (bB i)) = 0
  rw [bk.l hf (nchi A _) (nB A i hi), h i hi]; /-> ⊢ u i * (1 * kp f (ga (bB i)) + -1 * kp f (ga (bB i))) = 0 -/ simp
include O in
lemma v1p (a) (h : a ∈ range n1) : 0 < vV a 1 := vpos O a (by simp only [mem_range, nv] at *; /-> h : a < n1  ⊢ a < n1 + n2 -/ omega)
include O in
lemma v2p (a) (h : a ∈ range n2) : 0 < vV (n1+a) 1 := vpos O _ (by simp only [mem_range, nv] at *; /-> h : a < n2  ⊢ n1 + a < n1 + n2 -/ omega)
include O in
lemma wV1 : Weight V1 := by
  rw [funext V1e]; /-> ⊢ Weight fun x => ∑ a ∈ range n1, ga (vV a) x - eta -/ exact (Nice.sum fun a h => ng (v1p O a h)).t.weight.sub (.const _)
include O in
lemma wV2 : Weight V2 := (Nice.sum fun a h => ng (v2p O a h)).t.weight
lemma poinc {P : Vc} (c : 0 < P 0) (a : 0 < P 1) {g} (hg : Nice g) : wp (ga P) g g ≤ 1/(2*P 1)*ip (ga P) (gradSq g)+ip (ga P) g^2/ma P := by
  have := gaussian_poincare a (ctr P) 1 (f := g) hg.t
  --> this : (2 * P 1 * ↑1 * ∫ (x : Space), rexp (-P 1 * ‖x - ctr P‖ ^ 2) * g x ^ 2) - ∑ m ∈ shellsBelow 1, 2 * P 1 * (↑1 - ↑(m 0) - ↑(m 1) - ↑(m 2)) * (∫ (x : Space), oscillatorState (fun x => P 1) (ctr P) m x * rexp (-(P 1 / 2) * ‖x - ctr P‖ ^ 2) * g x) ^ 2 ≤ ∫ (x : Space), rexp (-P 1 * ‖x - ctr P‖ ^ 2) * gradSq g x
  have e (x) : oscillatorState (fun _ => P 1) (ctr P) ![0,0,0] x*exp (-(P 1/2)*‖x-ctr P‖^2) = √√(P 1/π)^3*exp (-P 1*‖x-ctr P‖^2) := by
    rw [show (![0,0,0] : Fin 3 → ℕ) = fun _ => 0 by decide, oscillatorState_eq]
    --> ⊢ (∑ j ∈ Fintype.piFinset fun k => range (0 + 1), (∏ k, qm_oscillator (P 1) 0 (j k)) * ((∏ k, (x.ofLp k - (ctr P).ofLp k) ^ j k) * rexp (-(P 1 / 2) * ‖x - ctr P‖ ^ 2))) * rexp (-(P 1 / 2) * ‖x - ctr P‖ ^ 2) = …
    simp [qm_oscillator]; rw [mul_assoc, ← exp_add]; congr 2; /-> ⊢ -(P 1 / 2 * ‖x - ctr P‖ ^ 2) + -(P 1 / 2 * ‖x - ctr P‖ ^ 2) = -(P 1 * ‖x - ctr P‖ ^ 2) -/ ring
  --> e : ∀ (x : Space), oscillatorState (fun x => P 1) (ctr P) ![0, 0, 0] x * rexp (-(P 1 / 2) * ‖x - ctr P‖ ^ 2) = √√(P 1 / π) ^ 3 * rexp (-P 1 * ‖x - ctr P‖ ^ 2)
  rw [sum_shellsBelow] at this; simp only [sum_range_one, Nat.sub_zero, e] at this
  --> this : … - 2 * P 1 * (↑1 - ↑(![0, 0, 0] 0) - ↑(![0, 0, 0] 1) - ↑(![0, 0, 0] 2)) * (∫ (x : Space), √√(P 1 / π) ^ 3 * rexp (-P 1 * ‖x - ctr P‖ ^ 2) * g x) ^ 2 ≤ …
  simp only [mul_assoc, integral_const_mul, mul_pow] at this
  --> this : 2 * (P 1 * (↑1 * …)) - 2 * (P 1 * (… * ((√√(P 1 / π) ^ 3) ^ 2 * (∫ (a : Space), rexp (-P 1 * ‖a - ctr P‖ ^ 2) * g a) ^ 2))) ≤ …
  rw [pow_right_comm, sq_sqrt (sqrt_nonneg _), pow_succ _ 2, sq_sqrt (by positivity), sqrt_div a.le] at this
  --> this : … - 2 * (P 1 * (… * (P 1 / π * (√(P 1) / √π) * …))) ≤ …
  simp only [wp, ip, ga, mul_assoc, integral_const_mul, ← sq, ma, cub, sqrt_div pi_pos.le]
  --> ⊢ P 0 * ∫ (a : Space), rexp (-P 1 * ‖a - ctr P‖ ^ 2) * g a ^ 2 ≤ 1 / (2 * P 1) * (P 0 * ∫ (a : Space), rexp (-P 1 * ‖a - ctr P‖ ^ 2) * gradSq g a) + (P 0 * ∫ (a : Space), rexp (-P 1 * ‖a - ctr P‖ ^ 2) * g a) ^ 2 / (P 0 * (π / P 1 * (√π / √(P 1))))
  generalize (∫ x, exp (-P 1*‖x-ctr P‖^2)*g x^2) = X at *
  --> X : ℝ;  this : 2 * (P 1 * (↑1 * X)) - … ≤ …
  --> ⊢ P 0 * X ≤ 1 / (2 * P 1) * (P 0 * ∫ (a : Space), rexp (-P 1 * ‖a - ctr P‖ ^ 2) * gradSq g a) + (P 0 * ∫ (a : Space), rexp (-P 1 * ‖a - ctr P‖ ^ 2) * g a) ^ 2 / (P 0 * (π / P 1 * (√π / √(P 1))))
  generalize (∫ x, exp (-P 1*‖x-ctr P‖^2)*g x) = Y at *
  --> Y : ℝ;  this : 2 * (P 1 * (↑1 * X)) - 2 * (P 1 * (… * (P 1 / π * (√(P 1) / √π) * Y ^ 2))) ≤ …
  --> ⊢ P 0 * X ≤ … + (P 0 * Y) ^ 2 / (P 0 * (π / P 1 * (√π / √(P 1))))
  generalize (∫ x, exp (-P 1*‖x-ctr P‖^2)*gradSq g x) = Z at *
  --> Z : ℝ
  --> this : 2 * (P 1 * (↑1 * X)) - 2 * (P 1 * ((↑1 - ↑(![0, 0, 0] 0) - ↑(![0, 0, 0] 1) - ↑(![0, 0, 0] 2)) * (P 1 / π * (√(P 1) / √π) * Y ^ 2))) ≤ Z
  --> ⊢ P 0 * X ≤ 1 / (2 * P 1) * (P 0 * Z) + (P 0 * Y) ^ 2 / (P 0 * (π / P 1 * (√π / √(P 1))))
  simp at this; field_simp at this ⊢; /-> this : 2 * P 1 * X * π * √π ≤ Z * π * √π + 2 * P 1 ^ 2 * √(P 1) * Y ^ 2  ⊢ 2 * P 1 * X * π * √π ≤ Z * π * √π + 2 * P 1 ^ 2 * √(P 1) * Y ^ 2 -/ linarith
include A O F
lemma qbound {g} (hg : Nice g) (o : ∀ u, kp g (chi u) = 0) : wp V1 g g+2*wp V2 g g ≤ (ep1+ep2)*kp g g := by
  have c := rg_ O.2.2.2.1; have e2 : 0 < ep2 := O.1.2.2.1
  --> c : ∀ i ∈ range nc, 0 < cel i 0 ∧ 0 < cel i 1
  have cn := fun j hj => ng (c j hj).2
  --> cn : ∀ j ∈ range nc, Nice (ga (cel j))
  have T := hg.t
  --> T : Trial g
  have a := ((hw_ (wV1 O) hg hg).add ((hw_ (wV2 O) hg hg).sm 2)).le (HI.sum fun j hj => hw_ (cn j hj).t.weight hg hg) (.of_forall fun x => by
    --> x : Space
    --> ⊢ V1 x * (g x * g x) + 2 * (V2 x * (g x * g x)) ≤ ∑ i ∈ range nc, ga (cel i) x * (g x * g x)
    have p := ptw O 1 (by simp) x
    --> p : ∑ j ∈ range (nt 1), ga (tf 1 j) x ≤ tg 1
    rw [show nt 1 = nc+(n1+n2) from rfl, sum_range_add, sum_range_add,
      sum_congr (s₁ := range nc) rfl (g := fun j => -ga (cel j) x) (fun j hj => by simp [ga, ctr, tf, mem_range.1 hj]),
      sum_congr (s₁ := range n1) rfl (g := fun j => ga (vV j) x) (fun j hj => by simp [ga, ctr, tf, mem_range.1 hj]),
      sum_congr (s₁ := range n2) rfl (g := fun j => 2*ga (vV (n1+j)) x) (fun j hj => by simp [ga, ctr, tf, mul_assoc]),
      sum_neg_distrib, ← mul_sum, show tg 1 = eta from rfl] at p
    --> p : -∑ x_1 ∈ range nc, ga (cel x_1) x + (∑ j ∈ range n1, ga (vV j) x + 2 * ∑ i ∈ range n2, ga (vV (n1 + i)) x) ≤ eta
    simp only [V1e, V2, ← sum_mul]; /-> ⊢ (∑ a ∈ range n1, ga (vV a) x - eta) * (g x * g x) + 2 * ((∑ a ∈ range n2, ga (vV (n1 + a)) x) * (g x * g x)) ≤ (∑ i ∈ range nc, ga (cel i) x) * (g x * g x) -/ linear_combination mul_le_mul_of_nonneg_right p (mul_self_nonneg (g x)))
  --> a : wp V1 g g + 2 * wp V2 g g ≤ ∑ i ∈ range nc, wp (ga (cel i)) g g
  have I (j hj) : HI (fun x => ga (cel j) x*gradSq g x) (ip (ga (cel j)) (gradSq g)) := ⟨by have := (cn j hj).t; generalize ga (cel j) = u at *; fun_prop, rfl⟩
  have b := (HI.sum fun j hj => (I j hj).sm (1/(2*cel j 1))).le (HI.sm (f := gradSq g) ⟨by fun_prop, (kp_eq g).symm⟩ ep1) (.of_forall fun x => by
    --> x : Space  ⊢ ∑ i ∈ range nc, 1 / (2 * cel i 1) * (ga (cel i) x * gradSq g x) ≤ ep1 * gradSq g x
    refine le_trans (le_of_eq ?_) (mul_le_mul_of_nonneg_right (ptw O 0 (by simp) x) (by unfold gradSq; /-> ⊢ 0 ≤ ∑ k, pd (unit k) g x ^ 2 -/ positivity))
    --> ⊢ … = (∑ j ∈ range (nt 0), ga (tf 0 j) x) * gradSq g x
    rw [sum_mul]; refine sum_congr rfl fun j (hj : j ∈ range nc) => ?_
    --> j : ℕ;  hj : j ∈ range nc
    --> ⊢ 1 / (2 * cel j 1) * (ga (cel j) x * gradSq g x) = ga (tf 0 j) x * gradSq g x
    simp only [ga, ctr, tf, mem_range.1 hj, if_true, one_ne_zero, OfNat.ofNat_ne_zero, if_false]; /-> ⊢ 1 / (2 * cel j 1) * (cel j 0 * rexp (-cel j 1 * ‖x - !₂[cel j 2, cel j 3, cel j 4]‖ ^ 2) * gradSq g x) = cel j 0 / (2 * cel j 1) * rexp (-cel j 1 * ‖x - !₂[cel j 2, cel j 3, cel j 4]‖ ^ 2) * gradSq g x -/ ring)
  --> b : ∑ i ∈ range nc, 1 / (2 * cel i 1) * ip (ga (cel i)) (gradSq g) ≤ ep1 * kp g g
  let z := fun j => ip (ga (cel j)) g/ma (cel j)
  let X := lc (range nc) (fun j => ga (cel j)) z
  have nX : Nice X := .lc cn _
  let u := mv nc cU z
  have d := dual2 hg (nchi A u) nX e2
  --> d : 2 * ip g X ≤ ep2 * kp g g + 2 * kp g (chi u) + (kp (chi u) (chi u) - 2 * ip (chi u) X + 1 / (4 * π) * dp X X) / ep2
  have s : 0 ≤ quad nc (fun i j => cA i j+∑ k ∈ range nb, cZ i k*cU k j) z := F.2.2.1 z
  have q2 : quad nc (fun i j => ∑ k ∈ range nb, cZ i k*cU k j) z = 2*∑ i ∈ range nc, ∑ j ∈ range nb, z i*cO i j*u j-bl bT u u := by
    trans ∑ i ∈ range nc, ∑ k ∈ range nb, z i*cZ i k*u k
    --> ⊢ quad nc (fun i j => ∑ k ∈ range nb, cZ i k * cU k j) z = ∑ i ∈ range nc, ∑ k ∈ range nb, z i * cZ i k * u k
    · refine sum_congr rfl fun i _ => ?_
      --> i : ℕ;  x✝ : i ∈ range nc  ⊢ ∑ j ∈ range nc, z i * … i j * z j = ∑ k ∈ range nb, z i * cZ i k * u k
      simp only [u, mv, mul_sum, sum_mul, mul_assoc]; /-> ⊢ ∑ x ∈ range nc, ∑ x_1 ∈ range nb, z i * (cZ i x_1 * (cU x_1 x * z x)) = ∑ x ∈ range nb, ∑ x_1 ∈ range nc, z i * (cZ i x * (cU x x_1 * z x_1)) -/ exact sum_comm
    --> ⊢ ∑ i ∈ range nc, ∑ k ∈ range nb, z i * cZ i k * u k = …
    rw [show bl bT u u = bl bT (mv nc cU z) u from rfl]; clear_value u
    --> ⊢ … = … - bl bT (mv nc cU z) u
    have : bl bT (mv nc cU z) u = ∑ i ∈ range nc, ∑ k ∈ range nb, z i*(∑ l ∈ range nb, cU l i*bT l k)*u k := by
      simp only [bl, mv, mul_sum, sum_mul, sum_comm (s := range nb) (t := range nc)]
      --> ⊢ ∑ y ∈ range nc, ∑ x ∈ range nb, ∑ x_1 ∈ range nb, cU x y * z y * bT x x_1 * u x_1 = ∑ x ∈ range nc, ∑ x_1 ∈ range nb, ∑ i ∈ range nb, z x * (cU i x * bT i x_1) * u x_1
      refine sum_congr rfl fun _ _ => sum_comm.trans (sum_congr rfl fun _ _ => sum_congr rfl fun _ _ => by ring)
    rw [this, mul_sum, ← sum_sub_distrib]; refine sum_congr rfl fun _ _ => ?_
    --> x✝¹ : ℕ;  x✝ : x✝¹ ∈ range nc
    --> ⊢ ∑ k ∈ range nb, z x✝¹ * cZ x✝¹ k * u k = 2 * ∑ j ∈ range nb, z x✝¹ * cO x✝¹ j * u j - ∑ k ∈ range nb, (z x✝¹ * ∑ l ∈ range nb, cU l x✝¹ * bT l k) * u k
    rw [mul_sum, ← sum_sub_distrib]; /-> ⊢ … = ∑ x ∈ range nb, (2 * (z x✝¹ * cO x✝¹ x * u x) - (z x✝¹ * ∑ l ∈ range nb, cU l x✝¹ * bT l x) * u x) -/ exact sum_congr rfl fun _ _ => by rw [cZ]; /-> x✝² : x✝³ ∈ range nc;  x✝ : x✝¹ ∈ range nb  ⊢ z x✝³ * (2 * cO x✝³ x✝¹ - ∑ l ∈ range nb, cU l x✝³ * bT l x✝¹) * u x✝¹ = 2 * (z x✝³ * cO x✝³ x✝¹ * u x✝¹) - (z x✝³ * ∑ l ∈ range nb, cU l x✝³ * bT l x✝¹) * u x✝¹ -/ ring
  have q1 : ip X (chi u) = ∑ i ∈ range nc, ∑ j ∈ range nb, z i*cO i j*u j :=
    (bi.cc cn (nB A) _ _).trans (sum_congr rfl fun i hi => sum_congr rfl fun j hj => by rw [iov (c i hi).2 (rg_ A.2.1 j hj)]; /-> i : ℕ;  hi : i ∈ range nc;  j : ℕ;  hj : j ∈ range nb  ⊢ z i * OV (cel i) (bB j) * u j = z i * cO i j * u j -/ rfl)
  have q3 : ip g X = ∑ j ∈ range nc, ip (ga (cel j)) g^2/ma (cel j) := by
    rw [bi.sy, bi.ll cn hg]; /-> ⊢ ∑ i ∈ range nc, z i * ip (ga (cel i)) g = ∑ j ∈ range nc, ip (ga (cel j)) g ^ 2 / ma (cel j) -/ exact sum_congr rfl fun _ _ => by simp only [z]; /-> x✝¹ : ℕ;  x✝ : x✝¹ ∈ range nc  ⊢ ip (ga (cel x✝¹)) g / ma (cel x✝¹) * ip (ga (cel x✝¹)) g = ip (ga (cel x✝¹)) g ^ 2 / ma (cel x✝¹) -/ ring
  have q4 : quad nc cA z = ep2*ip g X-1/(4*π)*dp X X := by
    rw [q3, bd.cc cn cn, mul_sum, mul_sum, ← sum_sub_distrib]; refine sum_congr rfl fun i hi => ?_
    --> i : ℕ;  hi : i ∈ range nc
    --> ⊢ ∑ j ∈ range nc, z i * cA i j * z j = ep2 * (ip (ga (cel i)) g ^ 2 / ma (cel i)) - 1 / (4 * π) * ∑ j ∈ range nc, z i * dp (ga (cel i)) (ga (cel j)) * z j
    simp only [cA, mul_sub, sub_mul, sum_sub_distrib, mul_sum]; congr 1
    --> ⊢ ∑ x ∈ range nc, (z i * if i = x then ep2 * cc i 0 else 0) * z x = ep2 * (ip (ga (cel i)) g ^ 2 / ma (cel i))
    · simp only [Nat.cast_zero, mul_ite, ite_mul, mul_zero, zero_mul, sum_ite_eq, hi, if_true, z, show cc i 0 = ma (cel i) from rfl]; /-> ⊢ ip (ga (cel i)) g / ma (cel i) * (ep2 * ma (cel i)) * (ip (ga (cel i)) g / ma (cel i)) = … -/ field_simp
    --> ⊢ ∑ x ∈ range nc, z i * (1 / (4 * π) * co (cc i 0) (cc i 1) (cc i 2) (cc i 3) (cc i 4) (cc x 0) (cc x 1) (cc x 2) (cc x 3) (cc x 4)) * z x = ∑ i_1 ∈ range nc, 1 / (4 * π) * (z i * dp (ga (cel i)) (ga (cel i_1)) * z i_1)
    · refine sum_congr rfl fun j hj => ?_
      --> j : ℕ;  hj : j ∈ range nc
      --> ⊢ z i * (1 / (4 * π) * co (cc i 0) (cc i 1) (cc i 2) (cc i 3) (cc i 4) (cc j 0) (cc j 1) (cc j 2) (cc j 3) (cc j 4)) * z j = 1 / (4 * π) * (z i * dp (ga (cel i)) (ga (cel j)) * z j)
      rw [ico (c i hi).2 (c j hj).2]; change z i*(1/(4*π)*CO (cel i) (cel j))*z j = _; /-> ⊢ z i * (1 / (4 * π) * CO (cel i) (cel j)) * z j = 1 / (4 * π) * (z i * CO (cel i) (cel j) * z j) -/ ring
  rw [quad_add, q2, ← q1, q4, ← kT A] at s
  --> s : 0 ≤ ep2 * ip g X - 1 / (4 * π) * dp X X + (2 * ip X (chi u) - kp (chi u) (chi u))
  rw [o, bi.sy (chi u)] at d
  --> d : 2 * ip g X ≤ ep2 * kp g g + 2 * 0 + (kp (chi u) (chi u) - 2 * ip X (chi u) + 1 / (4 * π) * dp X X) / ep2
  have k : (kp (chi u) (chi u)-2*ip X (chi u)+1/(4*π)*dp X X)/ep2 ≤ ip g X := by rw [div_le_iff₀ e2]; /-> ⊢ kp (chi u) (chi u) - 2 * ip X (chi u) + 1 / (4 * π) * dp X X ≤ ip g X * ep2 -/ linarith
  have p := sum_le_sum fun j hj => poinc (c j hj).1 (c j hj).2 hg
  --> p : ∑ i ∈ range nc, wp (ga (cel i)) g g ≤ ∑ i ∈ range nc, (1 / (2 * cel i 1) * ip (ga (cel i)) (gradSq g) + ip (ga (cel i)) g ^ 2 / ma (cel i))
  rw [sum_add_distrib, ← q3] at p; /-> p : ∑ i ∈ range nc, wp (ga (cel i)) g g ≤ ∑ x ∈ range nc, 1 / (2 * cel x 1) * ip (ga (cel x)) (gradSq g) + ip g X -/ linear_combination a+b+p+d+k
lemma partB {f} (hf : Nice f) (v : Vc) : 0 ≤ tt*kp f f+(eta+eb)*ip f f-∑ j ∈ range nv, wp (ga (vV j)) f f+2*kp f (chi (mv nb hH v))-kp (chi (mv nb hH v)) (chi (mv nb hH v))/cP
    +∑ r ∈ range nb, (ip f (chi (mL r))*ip f (chi (mL r))-ip f (chi (mL r))*mv nb mL v r)
    +2*∑ i ∈ range nb, ∑ j ∈ range nb, (mA i j-mA j i)*(ip f (ga (bB i))*v j)+bl mC v v := by
  obtain ⟨a, g, hg, e, o⟩ := proj A F hf
  --> a : ℕ → ℝ;  g : Space → ℝ;  hg : Nice g;  e : f = l2 1 1 (chi a) g
  --> o : ∀ (u : ℕ → ℝ), kp g (chi u) = 0
  have bp := rg_ A.2.1; have N := nchi A
  --> bp : ∀ i ∈ range nb, 0 < bB i 1;  N : ∀ (a : ℕ → ℝ), Nice (chi a)
  let w : Vc := fun i => if i < nb then a i else v (i-nb)
  have ea : ∀ i ∈ range nb, mv (nb+nb) pa w i = a i := fun i hi => by
    --> i : ℕ;  hi : i ∈ range nb  ⊢ mv (nb + nb) pa w i = a i
    rw [mem_range] at hi; simp only [mv, pa, Nat.cast_one, Nat.cast_zero, ite_mul, one_mul, zero_mul, sum_ite_eq']; /-> hi : i < nb  ⊢ (if i ∈ range (nb + nb) then w i else 0) = a i -/ simp [w, hi, show i < nb+nb by omega]
  have ev : ∀ i ∈ range nb, mv (nb+nb) pv w i = v i := fun i hi => by
    --> i : ℕ;  hi : i ∈ range nb  ⊢ mv (nb + nb) pv w i = v i
    rw [mem_range] at hi; simp only [mv, pv, Nat.cast_one, Nat.cast_zero, ite_mul, one_mul, zero_mul, sum_ite_eq']; /-> hi : i < nb  ⊢ (if nb + i ∈ range (nb + nb) then w (nb + i) else 0) = v i -/ simp [w, hi]
  clear_value w
  rw [show chi a = chi (mv (nb+nb) pa w) by ext x; unfold chi lc; exact sum_congr rfl fun i hi => by rw [ea i hi]] at e
  --> e : f = l2 1 1 (chi (mv (nb + nb) pa w)) g
  clear ea a
  have em (M : ℕ → Vc) : mv (nb+nb) (fun i j => ∑ k ∈ range nb, M i k*pv k j) w = mv nb M v := by
    rw [mvmv]; ext i; /-> i : ℕ  ⊢ mv nb M (mv (nb + nb) pv w) i = mv nb M v i -/ exact sum_congr rfl fun j hj => by rw [ev j hj]
  have msub (M M' : ℕ → Vc) (i) : mv (nb+nb) (fun i j => M i j-M' i j) w i = mv (nb+nb) M w i-mv (nb+nb) M' w i := by simp only [mv, sub_mul, sum_sub_distrib]
  have el (r) : mv (nb+nb) pl w r = 0.5*mv nb mL v r-mv (nb+nb) pq w r := by
    unfold pl; rw [msub, ← em]; /-> ⊢ mv (nb + nb) (fun i j => 0.5 * ∑ k ∈ range nb, mL i k * pv k j) w r - mv (nb + nb) pq w r = 0.5 * mv (nb + nb) (fun i j => ∑ k ∈ range nb, mL i k * pv k j) w r - mv (nb + nb) pq w r -/ simp only [mv, mul_assoc, ← mul_sum]
  have eb_ (i) : mv (nb+nb) pb w i = ∑ r ∈ range nb, mL r i*mv (nb+nb) pl w r-∑ j ∈ range nb, (mA i j-mA j i)*v j-eb*mv (nb+nb) pz w i := by
    unfold pb; rw [msub, msub, em, mvmv]; /-> ⊢ mv nb (fun i k => mL k i) (mv (nb + nb) pl w) i - mv nb (fun i k => mA i k - mA k i) v i - mv (nb + nb) (fun i j => eb * pz i j) w i = … -/ exact congrArg₂ _ rfl (by simp only [mv, mul_sum, mul_assoc])
  have P : 0 ≤ quad (nb+nb) (fun i j => big i j) w := F.2.2.2.1 w
  simp only [big, quad_add, zmM, zmN, zmT2, zmG, zmV, zmS, zmU, zmI, zmC, zmH, zmZ, qcg] at P
  rw [show mv (nb+nb) ph w = _ from em hH, show bl mC (mv (nb+nb) pv w) (mv (nb+nb) pv w) = bl mC v v from sum_congr rfl fun i hi => sum_congr rfl fun j hj => by rw [ev i hi, ev j hj]] at P
  generalize mv (nb+nb) pa w = a at *; generalize mv (nb+nb) pb w = b at *; generalize mv (nb+nb) pu w = u at *
  --> e : f = l2 1 1 (chi a) g;  b : ℕ → ℝ;  eb_ : ∀ (i : ℕ), b i = …;  u : ℕ → ℝ
  --> P : 0 ≤ bl mM a a + bl mN a b + bl mT2 a (mv nb hH v) + bl mG b b + bl mV u a + bl mS u b + bl mU u u + bl mI (mv (nb + nb) pq w) (mv (nb + nb) pq w) + bl mC v v + bl mH (mv nb hH v) (mv nb hH v) + bl mZ (mv (nb + nb) pz w) (mv (nb + nb) pz w)
  generalize mv (nb+nb) pq w = q at *; generalize mv (nb+nb) pl w = l at *; generalize mv nb hH v = h at *
  --> q l : ℕ → ℝ;  eb_ : ∀ (i : ℕ), b i = ∑ r ∈ range nb, mL r i * l r - … - eb * mv (nb + nb) pz w i
  --> el : ∀ (r : ℕ), l r = 0.5 * mv nb mL v r - q r;  h : ℕ → ℝ
  --> P : 0 ≤ bl mM a a + bl mN a b + bl mT2 a h + bl mG b b + bl mV u a + bl mS u b + bl mU u u + bl mI q q + bl mC v v + bl mH h h + …
  --> ⊢ 0 ≤ … + 2 * kp f (chi h) - kp (chi h) (chi h) / cP + … + … + bl mC v v
  generalize mv (nb+nb) pz w = z at *
  --> z : ℕ → ℝ
  --> eb_ : ∀ (i : ℕ), b i = ∑ r ∈ range nb, mL r i * l r - ∑ j ∈ range nb, (mA i j - mA j i) * v j - eb * z i
  --> P : 0 ≤ … + bl mZ z z
  have Z : 0 ≤ eb*ip (l2 1 (-1) f (chi z)) (l2 1 (-1) f (chi z)) := mul_nonneg (abs_nonneg _) (integral_nonneg fun _ => mul_self_nonneg _)
  have R1 : ip f (chi b) = ∑ r ∈ range nb, ip f (chi (mL r))*l r-∑ i ∈ range nb, ∑ j ∈ range nb, (mA i j-mA j i)*(ip f (ga (bB i))*v j)-eb*ip f (chi z) := by
    simp only [chi, bi.lr (nB A) hf, eb_, sub_mul _ (eb*_), sub_mul (Finset.sum _ _), sum_sub_distrib, sum_mul, mul_sum]; rw [sum_comm]
    --> ⊢ ∑ y ∈ range nb, ∑ x ∈ range nb, mL y x * l y * ip f (ga (bB x)) - ∑ x ∈ range nb, ∑ i ∈ range nb, (mA x i - mA i x) * v i * ip f (ga (bB x)) - ∑ x ∈ range nb, eb * z x * ip f (ga (bB x)) = ∑ x ∈ range nb, ∑ i ∈ range nb, mL x i * ip f (ga (bB i)) * l x - … - ∑ i ∈ range nb, eb * (z i * ip f (ga (bB i)))
    exact congrArg₂ _ (congrArg₂ _ (sum_congr rfl fun _ _ => sum_congr rfl fun _ _ => by ring) (sum_congr rfl fun _ _ => sum_congr rfl fun _ _ => by ring)) (sum_congr rfl fun _ _ => by ring)
  have R2 : bl mI q q ≤ ∑ r ∈ range nb, (ip f (chi (mL r))*ip f (chi (mL r))-ip f (chi (mL r))*mv nb mL v r)+2*∑ r ∈ range nb, ip f (chi (mL r))*l r := by
    rw [mul_sum, ← sum_add_distrib]; refine sum_le_sum fun r hr => ?_
    --> r : ℕ;  hr : r ∈ range nb
    --> ⊢ ∑ j ∈ range nb, q r * mI r j * q j ≤ … - ip f (chi (mL r)) * mv nb mL v r + 2 * (ip f (chi (mL r)) * l r)
    simp only [mI, Nat.cast_one, Nat.cast_zero, mul_ite, ite_mul, mul_zero, zero_mul, sum_ite_eq, hr, if_true, el]; /-> ⊢ q r * -1 * q r ≤ … + 2 * (ip f (chi (mL r)) * (0.5 * mv nb mL v r - q r)) -/ linarith [sq_nonneg (ip f (chi (mL r))-q r)]
  have v0 (a) : 0 ≤ v1 a 1 := by
    by_cases c : a < n1
    --> c : a < n1
    · simpa [v1, c] using (v1p O a (mem_range.2 c)).le
    --> c : ¬a < n1
    · simp [v1, c]
  have mp (i hi) (a) (_ : a ∈ range (n1+1)) := msp (bp i hi) (v0 a) 1
  --> mp : ∀ i ∈ range nb, ∀ a ∈ range (n1 + 1), 0 < MS (bB i) (v1 a) 1 1
  have mn (i hi a ha) := ng (mp i hi a ha)
  --> mn : ∀ i ∈ range nb, ∀ a ∈ range (n1 + 1), Nice (ga (MS (bB i) (v1 a) 1))
  let U := fun i x => ∑ a ∈ range (n1+1), ga (MS (bB i) (v1 a) 1) x
  have nU (i) (hi : i ∈ range nb) : Nice (U i) := .sum (mn i hi)
  have nX := Nice.lc nU a
  --> nX : Nice (lc (range nb) U a)
  have xe (f) : wp V1 f (chi a) = ip f (lc (range nb) U a) := by
    unfold wp ip; congr 1; ext x; simp only [chi, lc, mul_sum]; refine sum_congr rfl fun i hi => ?_
    --> x : Space;  i : ℕ;  hi : i ∈ range nb  ⊢ V1 x * (f x * (a i * ga (bB i) x)) = f x * (a i * U i x)
    simp only [U, gm1 (bp i hi) (v0 _), ← mul_sum, V1]; /-> ⊢ (∑ a ∈ range (n1 + 1), ga (v1 a) x) * (f x * (a i * ga (bB i) x)) = f x * (a i * (ga (bB i) x * ∑ a ∈ range (n1 + 1), ga (v1 a) x)) -/ ring
  have eS (a b) : ip (chi a) (chi b) = bl bS a b := blc bi (nB A) (nB A) (fun i hi j hj => iov (bp i hi) (bp j hj)) _ _
  have eV (u) : ip (chi u) (lc (range nb) U a) = bl bV u a := blc bi (nB A) nU (M := bV) (fun i hi j hj => (bi.rs (mn j hj) (nB A i hi)).trans (sum_congr rfl fun a ha => iov (bp i hi) (mp j hj a ha))) _ _
  have eW : wp V2 (chi a) (chi a) = bl bW a a := blc (bw (wV2 O)) (nB A) (nB A) (M := bW) (fun i hi j hj =>
    ((HI.sum fun a ha => hov (bp i hi) (msp (bp j hj) (v2p O a ha).le 1)).cg (fun x => by
      --> i : ℕ;  hi : i ∈ range nb;  j : ℕ;  hj : j ∈ range nb;  x : Space
      --> ⊢ ∑ i_1 ∈ range n2, ga (bB i) x * ga (MS (bB j) (vV (n1 + i_1)) 1) x = V2 x * (ga (bB i) x * ga (bB j) x)
      rw [V2, sum_mul]; exact sum_congr rfl fun a ha => by rw [gm1 (bp j hj) (v2p O a ha).le]; ring) rfl).2) _ _
  have e22 : dp (chi b) (chi b) = bl g22 b b := blc bd (nB A) (nB A) (fun i hi j hj => ico (bp i hi) (bp j hj)) _ _
  have e12 : dp (lc (range nb) U a) (chi b) = bl g12 a b := blc bd nU (nB A) (M := g12) (fun i hi j hj => (bd.sl (mn i hi) (nB A j hj)).trans (sum_congr rfl fun a ha => ico (mp i hi a ha) (bp j hj))) _ _
  have e10 (i) (hi : i ∈ range nb) (j) (hj : j ∈ range nb) (c : j ≤ i) : dp (U i) (U j) = g10 i j := by
    rw [g10, if_pos c]; /-> ⊢ dp (U i) (U j) = ∑ a ∈ range (n1 + 1), ∑ b ∈ range (n1 + 1), co (vb i a 0) (vb i a 1) (vb i a 2) (vb i a 3) (vb i a 4) (vb j b 0) (vb j b 1) (vb j b 2) (vb j b 3) (vb j b 4) -/ exact (bd.ss (mn i hi) (mn j hj)).trans (sum_congr rfl fun a ha => sum_congr rfl fun b hb => ico (mp i hi a ha) (mp j hj b hb))
  have e11 := blc bd nU nU (M := g11) (fun i hi j hj => by
    --> i : ℕ;  hi : i ∈ range nb;  j : ℕ;  hj : j ∈ range nb  ⊢ dp (U i) (U j) = g11 i j
    unfold g11; split_ifs with c
    --> c : j ≤ i  ⊢ dp (U i) (U j) = g10 i j
    exacts [e10 i hi j hj c, (bd.sy _ _).trans (e10 j hj i hi (by omega))]) a a
  --> e11 : dp (lc (range nb) U a) (lc (range nb) U a) = bl g11 a a
  have D := dual2 hg (N u) (nX.l2 (N b) 1 1) F.1.1
  --> D : 2 * ip g (l2 1 1 (lc (range nb) U a) (chi b)) ≤ cQ * kp g g + 2 * kp g (chi u) + (kp (chi u) (chi u) - 2 * ip (chi u) (l2 1 1 (lc (range nb) U a) (chi b)) + 1 / (4 * π) * dp (l2 1 1 (lc (range nb) U a) (chi b)) (l2 1 1 (lc (range nb) U a) (chi b))) / cQ
  rw [bi.r nX (N b) hg, bi.r nX (N b) (N u), bd.q nX (N b), e11, e12, e22, eV, eS, o, kT A] at D
  --> D : 2 * (1 * ip g (lc (range nb) U a) + 1 * ip g (chi b)) ≤ cQ * kp g g + 2 * 0 + (bl bT u u - 2 * (1 * bl bV u a + 1 * bl bS u b) + 1 / (4 * π) * (1 ^ 2 * bl g11 a a + 2 * 1 * 1 * bl g12 a b + 1 ^ 2 * bl g22 b b)) / cQ
  have Q := qbound A O F hg o
  --> Q : wp V1 g g + 2 * wp V2 g g ≤ (ep1 + ep2) * kp g g
  have W2 := (hw_ (wV2 O) hf hf).le (((hw_ (wV2 O) (N a) (N a)).add (hw_ (wV2 O) hg hg)).sm 2) (.of_forall fun x => by
    --> x : Space  ⊢ V2 x * (f x * f x) ≤ 2 * (V2 x * (chi a x * chi a x) + V2 x * (g x * g x))
    have : 0 ≤ V2 x := sum_nonneg fun a ha => mul_nonneg (rg_ F.1.2 a ha) (exp_pos _).le
    simp only [e, l2]; /-> ⊢ V2 x * ((1 * chi a x + 1 * g x) * (1 * chi a x + 1 * g x)) ≤ … -/ linarith [mul_nonneg this (sq_nonneg (chi a x-g x))])
  --> W2 : wp V2 f f ≤ 2 * (wp V2 (chi a) (chi a) + wp V2 g g)
  have W : ∑ j ∈ range nv, wp (ga (vV j)) f f ≤ _ := (HI.sum fun j hj => hw_ (ng (vpos O j hj)).t.weight hf hf).le (((hw_ (wV1 O) hf hf).add (hw_ (wV2 O) hf hf)).add ((hi_ hf hf).sm eta)) (.of_forall fun x => by
    --> x : Space
    --> ⊢ ∑ i ∈ range nv, ga (vV i) x * (f x * f x) ≤ V1 x * (f x * f x) + V2 x * (f x * f x) + eta * (f x * f x)
    simp only [← sum_mul, nv, sum_range_add, V1e, V2]; /-> ⊢ (∑ i ∈ range n1, ga (vV i) x + ∑ x_1 ∈ range n2, ga (vV (n1 + x_1)) x) * (f x * f x) ≤ (∑ i ∈ range n1, ga (vV i) x - eta) * (f x * f x) + (∑ x_1 ∈ range n2, ga (vV (n1 + x_1)) x) * (f x * f x) + eta * (f x * f x) -/ linarith)
  --> W : ∑ j ∈ range nv, wp (ga (vV j)) f f ≤ wp V1 f f + wp V2 f f + eta * ip f f
  have W1 := (bw (wV1 O)).q (N a) hg 1 1
  --> W1 : wp V1 (l2 1 1 (chi a) g) (l2 1 1 (chi a) g) = 1 ^ 2 * wp V1 (chi a) (chi a) + 2 * 1 * 1 * wp V1 (chi a) g + 1 ^ 2 * wp V1 g g
  rw [← e, (bw (wV1 O)).sy _ g, xe, xe, eV] at W1
  --> W1 : wp V1 f f = 1 ^ 2 * bl bV a a + 2 * 1 * 1 * ip g (lc (range nb) U a) + 1 ^ 2 * wp V1 g g
  have K1 := bk.q (N a) hg 1 1; rw [← e, bk.sy _ g, o, kT A] at K1
  --> K1 : kp f f = 1 ^ 2 * bl bT a a + 2 * 1 * 1 * 0 + 1 ^ 2 * kp g g
  have K2 := bk.l (N a) hg (N h) 1 1; rw [← e, o, kT A] at K2
  --> K2 : kp f (chi h) = 1 * bl bT a h + 1 * 0
  have K3 := bi.l (N a) hg (N b) 1 1; rw [← e, eS] at K3
  --> K3 : ip f (chi b) = 1 * bl bS a b + 1 * ip g (chi b)
  have b1 (M M' : ℕ → Vc) (a b) : bl (fun i j => M i j-M' i j) a b = bl M a b-bl M' a b := by simp only [bl, mul_sub, sub_mul, sum_sub_distrib]
  have b2 (c : ℝ) (M : ℕ → Vc) (a b) : bl (fun i j => c*M i j) a b = c*bl M a b := by simp only [bl, mul_sum]; congr! 2; ring
  unfold mM mN mT2 mG mV mS mU mH mZ at P; simp only [b1, b2] at P
  --> P : 0 ≤ tt * bl bT a a - bl bV a a - 2 * bl bW a a - 1 / (4 * π) / cQ * bl g11 a a + (-2 * bl bS a b - 2 / (4 * π) / cQ * bl g12 a b) + 2 * bl bT a h + -1 / (4 * π) / cQ * bl g22 b b + 2 / cQ * bl bV u a + 2 / cQ * bl bS u b + -1 / cQ * bl bT u u + bl mI q q + bl mC v v + -1 / cP * bl bT h h + -eb * bl bS z z
  rw [eW] at W2; rw [kT A]
  --> W2 : wp V2 f f ≤ 2 * (bl bW a a + wp V2 g g)  ⊢ 0 ≤ … - bl bT h h / cP + … + … + bl mC v v
  have cq : cQ = tt-ep1-ep2 := rfl
  rw [bi.q hf (N z), eS] at Z
  --> Z : 0 ≤ eb * (1 ^ 2 * ip f f + 2 * 1 * -1 * ip f (chi z) + (-1) ^ 2 * bl bS z z)
  linear_combination Z+P+R2+D+Q+W2+W+W1-tt*K1-2*K2+2*K3-2*R1+kp g g*cq
end
end MM
end
end

-- Module Lo
section
noncomputable section
namespace MM
open QM Real Finset Filter Topology Numerics
lemma lower (A : Pa.Facts) (O : Po.Facts) (F : Pb.Facts) {n} {w : Fin n → ℝ} {φ} (h : IsDensityMatrix 21 w φ) : lE ≤ muller nuclei w φ := by
  obtain ⟨⟨t, o⟩, w0, tr⟩ := h
  --> t : ∀ (i : Fin n), ContDiff ℝ (↑⊤) (φ i) ∧ HasCompactSupport (φ i)
  --> o : ∀ (i j : Fin n), ∫ (r : Space), φ i r * φ j r = if i = j then 1 else 0
  --> w0 : ∀ (i : Fin n), 0 ≤ w i ∧ w i ≤ 1;  tr : 2 * ∑ i, w i = ↑21
  have N (i) : Nice (φ i) := nice_test ⟨(t i).1, (t i).2⟩
  have N' : ∀ i ∈ univ, Nice (φ i) := fun i _ => N i
  have oo (i j) : HI (fun x => φ i x*φ j x) (if i = j then 1 else 0) := ⟨(hi_ (N i) (N j)).1, o i j⟩
  have ww (i) : √(w i)^2 = w i := sq_sqrt (w0 i).1
  let f := fun y => lc univ φ fun i => √(w i)*φ i y
  have nf (y) : Nice (f y) := .lc N' _
  have Q (M : Fin n → Fin n → ℝ) : HI (fun y => ∑ i, ∑ j, √(w i)*φ i y*M i j*(√(w j)*φ j y)) (∑ i, w i*M i i) :=
    (HI.sum fun i _ => HI.sum fun j _ => (oo i j).sm (√(w i)*√(w j)*M i j)).cg (fun y => sum_congr rfl fun _ _ => sum_congr rfl fun _ _ => by ring) (by simp [← sq, ww])
  have T {B} (b : Bil B) : HI (fun y => B (f y) (f y)) (∑ i, w i*B (φ i) (φ i)) := (Q fun i j => B (φ i) (φ j)).cg (fun y => (b.cc N' N' _ _).symm) rfl
  have X : HI (fun y => wp (cw y) (f y) (f y)) (∑ i, ∑ j, √(w i*w j)*dp (fun x => φ i x*φ j x) (fun x => φ i x*φ j x)) :=
    (HI.sum fun i _ => HI.sum fun j _ => (hd_ ((N i).mul (N j)) ((N i).mul (N j))).sm √(w i*w j)).cg (fun y => by
      --> y : Space
      --> ⊢ ∑ i, ∑ i_1, √(w i * w i_1) * (φ i y * φ i_1 y * ∫ (y_1 : Space), 1 / ‖y_1 - y‖ * (φ i y_1 * φ i_1 y_1)) = wp (cw y) (f y) (f y)
      rw [(bw (wcw y)).cc N' N']; refine sum_congr rfl fun i _ => sum_congr rfl fun j _ => ?_
      --> i : Fin n;  x✝¹ : i ∈ univ;  j : Fin n;  x✝ : j ∈ univ
      --> ⊢ √(w i * w j) * (φ i y * φ j y * ∫ (y_1 : Space), 1 / ‖y_1 - y‖ * (φ i y_1 * φ j y_1)) = √(w i) * φ i y * wp (cw y) (φ i) (φ j) * (√(w j) * φ j y)
      simp only [sqrt_mul (w0 i).1, wp, cw]; ring) rfl
  have L {u v} (hu : Nice u) (hv : Nice v) : HI (fun y => ip (f y) u*v y) (∑ i, √(w i)*ip (φ i) u*ip (φ i) v) :=
    (HI.sum fun i _ => (hi_ (N i) hv).sm (√(w i)*ip (φ i) u)).cg (fun y => by rw [bi.ll N' hu, sum_mul]; exact sum_congr rfl fun _ _ => by ring) rfl
  have L2 {u} (hu : Nice u) : HI (fun y => ip (f y) u*ip (f y) u) (∑ i, w i*(ip (φ i) u*ip (φ i) u)) :=
    (Q fun i j => ip (φ i) u*ip (φ j) u).cg (fun y => by rw [bi.ll N' hu, sum_mul_sum]; congr! 2; ring) rfl
  have R := HI.sum (s := range nb) fun r _ => (L2 (nchi A (mL r))).sub (L (nchi A (mL r)) (nchi A (mL r)))
  --> R : HI (fun x => ∑ i ∈ range nb, (ip (f x) (chi (mL i)) * ip (f x) (chi (mL i)) - ip (f x) (chi (mL i)) * chi (mL i) x)) (∑ i ∈ range nb, (∑ i_1, w i_1 * (ip (φ i_1) (chi (mL i)) * ip (φ i_1) (chi (mL i))) - ∑ i_1, √(w i_1) * ip (φ i_1) (chi (mL i)) * ip (φ i_1) (chi (mL i))))
  have R0 : ∑ r ∈ range nb, (∑ i, w i*(ip (φ i) (chi (mL r))*ip (φ i) (chi (mL r)))-∑ i, √(w i)*ip (φ i) (chi (mL r))*ip (φ i) (chi (mL r))) ≤ 0 :=
    sum_nonpos fun r _ => sub_nonpos.2 <| sum_le_sum fun i _ => by
      --> r : ℕ;  x✝¹ : r ∈ range nb;  i : Fin n;  x✝ : i ∈ univ
      --> ⊢ w i * (ip (φ i) (chi (mL r)) * ip (φ i) (chi (mL r))) ≤ √(w i) * ip (φ i) (chi (mL r)) * ip (φ i) (chi (mL r))
      rw [mul_assoc]; /-> ⊢ … ≤ √(w i) * (ip (φ i) (chi (mL r)) * ip (φ i) (chi (mL r))) -/ exact mul_le_mul_of_nonneg_right (le_sqrt_of_sq_le (by nlinarith [w0 i])) (mul_self_nonneg _)
  have S := (HI.sum fun i hi => HI.sum fun j hj => (L (nB A i hi) (nB A j hj)).sm (mA i j-mA j i)).cg (b := 0) (fun _ => rfl) (by
    --> ⊢ ∑ i ∈ range nb, ∑ i_1 ∈ range nb, (mA i i_1 - mA i_1 i) * ∑ i_2, √(w i_2) * ip (φ i_2) (ga (bB i)) * ip (φ i_2) (ga (bB i_1)) = 0
    simp only [sub_mul, sum_sub_distrib]; rw [sub_eq_zero, sum_comm]; congr! 4; /-> a✝² : x✝² ∈ range nb;  a✝¹ : x✝¹ ∈ range nb;  x✝ : Fin n;  a✝ : x✝ ∈ univ  ⊢ √(w x✝) * ip (φ x✝) (ga (bB x✝¹)) * ip (φ x✝) (ga (bB x✝²)) = √(w x✝) * ip (φ x✝) (ga (bB x✝²)) * ip (φ x✝) (ga (bB x✝¹)) -/ ring)
  --> S : HI (fun x => ∑ i ∈ range nb, ∑ i_1 ∈ range nb, (mA i i_1 - mA i_1 i) * (ip (f x) (ga (bB i)) * ga (bB i_1) x)) 0
  have C : HI (fun y => bl mC (vy y) (vy y)) (∑ i ∈ range nb, ∑ j ∈ range nb, mC i j*bS i j) :=
    (HI.sum fun i hi => HI.sum fun j hj => (hov (rg_ A.2.1 i hi) (rg_ A.2.1 j hj)).sm (mC i j)).cg (fun y => by simp only [bl, vy]; congr! 2; ring) rfl
  obtain ⟨e, he, pA⟩ := partA A
  --> e : Space → ℝ;  he : HI e eA
  --> pA : ∀ (y : Space) (f : Space → ℝ), Nice f → wp (cw y) f f ≤ th * kp f f + kk * ip f f - 2 * kp f (Hy y) + kp (Hy y) (Hy y) / cP + e y
  have M := X.le ((((((((T bk).sm (tt+th)).add ((T bi).sm (kk+eta+eb))).sub (HI.sum fun j hj => T (bw (ng (vpos O j hj)).t.weight))).add R).add (S.sm 2)).add C).add he) (.of_forall fun y => by
    --> y : Space
    --> ⊢ wp (cw y) (f y) (f y) ≤ (tt + th) * kp (f y) (f y) + (kk + eta + eb) * ip (f y) (f y) - ∑ i ∈ range nv, wp (ga (vV i)) (f y) (f y) + ∑ i ∈ range nb, (ip (f y) (chi (mL i)) * ip (f y) (chi (mL i)) - ip (f y) (chi (mL i)) * chi (mL i) y) + 2 * ∑ i ∈ range nb, ∑ i_1 ∈ range nb, (mA i i_1 - mA i_1 i) * (ip (f y) (ga (bB i)) * ga (bB i_1) y) + bl mC (vy y) (vy y) + e y
    have a := pA y _ (nf y); have b := partB A O F (nf y) (vy y)
    --> a : wp (cw y) (f y) (f y) ≤ th * kp (f y) (f y) + kk * ip (f y) (f y) - 2 * kp (f y) (Hy y) + kp (Hy y) (Hy y) / cP + e y
    --> b : 0 ≤ tt * kp (f y) (f y) + (eta + eb) * ip (f y) (f y) - ∑ j ∈ range nv, wp (ga (vV j)) (f y) (f y) + 2 * kp (f y) (chi (mv nb hH (vy y))) - kp (chi (mv nb hH (vy y))) (chi (mv nb hH (vy y))) / cP + ∑ r ∈ range nb, (ip (f y) (chi (mL r)) * ip (f y) (chi (mL r)) - ip (f y) (chi (mL r)) * mv nb mL (vy y) r) + 2 * ∑ i ∈ range nb, ∑ j ∈ range nb, (mA i j - mA j i) * (ip (f y) (ga (bB i)) * vy y j) + bl mC (vy y) (vy y)
    simp only [show ∀ r, mv nb mL (vy y) r = chi (mL r) y from fun _ => rfl, show ∀ j, vy y j = ga (bB j) y from fun _ => rfl] at b
    --> b : 0 ≤ … + ∑ x ∈ range nb, (ip (f y) (chi (mL x)) * ip (f y) (chi (mL x)) - ip (f y) (chi (mL x)) * chi (mL x) y) + 2 * ∑ x ∈ range nb, ∑ x_1 ∈ range nb, (mA x x_1 - mA x_1 x) * (ip (f y) (ga (bB x)) * ga (bB x_1) y) + bl mC (vy y) (vy y)
    unfold Hy at a; /-> a : wp (cw y) (f y) (f y) ≤ … - 2 * kp (f y) (chi (mv nb hH (vy y))) + kp (chi (mv nb hH (vy y))) (chi (mv nb hH (vy y))) / cP + e y -/ linear_combination a+b)
  have E := (elec O (n := rho w φ) (.lc (fun i _ => (N i).mul (N i)) _)).resolve_right fun ⟨x, h⟩ => h.not_ge (by unfold rho lc; /-> x✝ : ∃ x, rho w φ x < 0;  x : Space;  h : rho w φ x < 0  ⊢ 0 ≤ ∑ i, w i * (fun i x => φ i x * φ i x) i x -/ exact sum_nonneg fun i _ => mul_nonneg (w0 i).1 (mul_self_nonneg _))
  --> E : (eP - ∑ j ∈ range nv, ip (ga (vV j)) (rho w φ) - 12 * e0 * ∫ (x : Space), rho w φ x) - 2 * de * ∑ a ∈ range 6, ip (hwt (ctr (nuc a))) (rho w φ) ≤ enn - 2 * ip Vn (rho w φ) + 2 * dp (rho w φ) (rho w φ)
  have W {V} (hV : Weight V) : ip V (rho w φ) = ∑ i, w i*wp V (φ i) (φ i) :=
    ((HI.sum fun i _ => (hw_ hV (N i) (N i)).sm (w i)).cg (fun x => by simp only [rho, lc, mul_sum]; exact sum_congr rfl fun _ _ => by ring) rfl).2
  have o1 : ∑ i, w i*ip (φ i) (φ i) = 10.5 := by simp only [ip, o, if_true, mul_one]; push_cast at tr; /-> tr : 2 * ∑ i, w i = 21  ⊢ ∑ x, w x = 10.5 -/ linarith
  have r1 : ∫ x, rho w φ x = 10.5 := (HI.sum fun i _ => (hi_ (N i) (N i)).sm (w i)).2.trans o1
  have H : ∑ a ∈ range 6, ip (hwt (ctr (nuc a))) (rho w φ) ≤ ∑ a ∈ range 6, 4*∑ i, w i*kp (φ i) (φ i) := sum_le_sum fun a _ => by
    --> a : ℕ;  x✝ : a ∈ range 6  ⊢ ip (hwt (ctr (nuc a))) (rho w φ) ≤ 4 * ∑ i, w i * kp (φ i) (φ i)
    rw [W (whw _), mul_sum]; /-> ⊢ ∑ i, w i * wp (hwt (ctr (nuc a))) (φ i) (φ i) ≤ ∑ i, 4 * (w i * kp (φ i) (φ i)) -/ exact sum_le_sum fun i _ => by linarith [mul_le_mul_of_nonneg_left (hyd (N i) (ctr (nuc a)) (1/2) 0) (w0 i).1]
  rw [sum_const, card_range, nsmul_eq_mul, Nat.cast_ofNat] at H
  --> H : ∑ a ∈ range 6, ip (hwt (ctr (nuc a))) (rho w φ) ≤ 6 * (4 * ∑ i, w i * kp (φ i) (φ i))
  rw [r1, W wVn, sum_congr rfl fun j hj => W (ng (vpos O j hj)).t.weight] at E
  --> E : eP - ∑ j ∈ range nv, ∑ i, w i * wp (ga (vV j)) (φ i) (φ i) - 12 * e0 * 10.5 - … ≤ enn - 2 * ∑ i, w i * wp Vn (φ i) (φ i) + 2 * dp (rho w φ) (rho w φ)
  rw [o1, tt] at M; rw [mulE w N, lE]
  --> ⊢ eP - eA - 10.5 * (kk + eta + eb + 12 * e0) - ∑ i ∈ range nb, ∑ j ∈ range nb, mC i j * bS i j ≤ enn + ∑ i, w i * kp (φ i) (φ i) - 2 * ∑ i, w i * wp Vn (φ i) (φ i) + 2 * dp (rho w φ) (rho w φ) - ∑ i, ∑ j, √(w i * w j) * dp (fun x => φ i x * φ j x) fun x => φ i x * φ j x
  linear_combination M+E+R0+2*mul_le_mul_of_nonneg_left H O.1.1.le
end MM
end
end

-- Module Main
def Main.Facts : Prop :=
  (((-(97.427 : ℝ)) < (Numerics.«lE»)) ∧ ((Numerics.«uE») < (-(93.938 : ℝ)))) ∧
  True
theorem Facts.Up (h : _root_.Facts) : Up.Facts :=
  ⟨h.1, trivial⟩
theorem Facts.Pa (h : _root_.Facts) : Pa.Facts :=
  ⟨h.2.1, h.2.2.1, h.2.2.2.1, h.2.2.2.2.1, h.2.2.2.2.2.1, h.2.2.2.2.2.2.1, trivial⟩
theorem Facts.Po (h : _root_.Facts) : Po.Facts := …  -- left out, as it's much like another proof
theorem Facts.Pb (h : _root_.Facts) : Pb.Facts := …  -- left out, as it's much like another proof
theorem Facts.Main (h : _root_.Facts) : Main.Facts :=
  ⟨h.2.2.2.2.2.2.2.2.2.2.2.2.2.2.2.2.2.2.1, trivial⟩
section
theorem main : Facts → Claim (-97.427) ∧ ¬Claim (-93.938) := by
  intro h
  --> h : Facts
  have a : (-97.427:ℝ) < Numerics.lE := h.Main.1.1
  have b : Numerics.uE < (-93.938:ℝ) := h.Main.1.2
  obtain ⟨n, w, φ, d, e⟩ := MM.upper h.Up b
  --> n : ℕ;  w : Fin n → ℝ;  φ : Fin n → Space → ℝ;  d : IsDensityMatrix 21 w φ
  --> e : muller nuclei w φ < -93.938
  have l : ∀ E ∈ {E | ∃ (n : ℕ) (w : Fin n → ℝ) (φ : Fin n → Space → ℝ), IsDensityMatrix 21 w φ ∧ E = muller nuclei w φ}, (-97.427:ℝ) ≤ E := by
    rintro E ⟨n, w, φ, d, rfl⟩; /-> w✝ : Fin n✝ → ℝ;  φ✝ : Fin n✝ → Space → ℝ;  d✝ : IsDensityMatrix 21 w✝ φ✝;  e : muller nuclei w✝ φ✝ < -93.938  ⊢ -97.427 ≤ muller nuclei w φ -/ exact a.le.trans (MM.lower h.Pa h.Po h.Pb d)
  exact ⟨le_csInf ⟨_, n, w, φ, d, rfl⟩ l, not_le.2 ((csInf_le ⟨_, l⟩ ⟨n, w, φ, d, rfl⟩).trans_lt e)⟩
end
```
